# A drop of six charged bosons: bounds proved in Lean

## Problem

I want a rigorous lower bound on the ground-state energy of three positive and three negative bosons, all of unit mass and unit charge. The Hamiltonian is the nonrelativistic Coulomb one, and all six particles move. The ground state is symmetric in like particles of its own accord, so no symmetry is imposed. With no exclusion principle such matter is unstable: Dyson showed that the binding energy of N charged bosons grows at least as fast as N^(7/5). This drop is an early step on that road, after -0.25 for one pair and -0.516 for two. The known value, extrapolated from my own variational calculation with explicitly correlated Gaussians, is -0.8223 hartree.

## Result

The exact value is between -0.822886651 and -0.822314138. The bounds differ by 0.07% of the size of the lower one. The known value quoted above is only approximate.

## The claim in Lean 4

```lean
import Mathlib

open MeasureTheory

abbrev Space := EuclideanSpace ℝ (Fin 3)

/-- The number of particles. The even ones are positive, and the odd ones negative. -/
abbrev bosons : ℕ := 6

/-- The mass of a positive particle. A negative one has mass 1. -/
noncomputable def positiveMass : ℝ := 1

/-- The Coulomb energy of point charges at `x`. -/
noncomputable def potential {N : ℕ} (charge : Fin N → ℝ) (x : Fin N → Space) : ℝ :=
  ∑ i, ∑ j ∈ Finset.Iio i, charge i * charge j / ‖x i - x j‖

noncomputable def kinetic {N : ℕ} (mass : Fin N → ℝ) (ψ : (Fin N → Space) → ℝ)
    (x : Fin N → Space) : ℝ :=
  ∑ i, ∑ k, fderiv ℝ ψ x (Pi.single i (EuclideanSpace.single k 1)) ^ 2 / (2 * mass i)

/-- Every state of `N` moving particles with potential energy `V` has energy at least `E`. -/
def EnergyAtLeast (N : ℕ) (mass : Fin N → ℝ) (V : (Fin N → Space) → ℝ) (E : ℝ) : Prop :=
  ∀ ψ : (Fin N → Space) → ℝ, ContDiff ℝ (⊤ : ℕ∞) ψ → HasCompactSupport ψ →
    E * ∫ x, ψ x ^ 2 ≤ ∫ x, (kinetic mass ψ x + V x * ψ x ^ 2)

def Claim (bound : ℝ) : Prop :=
  EnergyAtLeast bosons (fun i => if i.val % 2 = 0 then positiveMass else 1)
    (potential fun i => (-1) ^ i.val) bound
```

## Numerical facts

These assertions were checked in ball arithmetic. The proof assumes them, as the proposition `Facts` about exact real numbers, with their definitions in the namespace `Numerics`. A body of `...` stands for an array in the certificate.

```python
# The lower bound: f (H - E) is a sum of squares, up to exact relations and a small remainder. See solver/README.md.
# Parts marked "(free)" only construct the certificate. The proof doesn't look inside them.
bits = 96

energy = -0.822886651
scale = real(3.95000000000000017764)
heavy = real(1)

# ---- Relabellings that leave the Hamiltonian alone.
def species(i: Nat) -> Nat:
    return 0
def mass(i: Nat) -> Real:
    return heavy if species(i) == 0 else 1
def nPerm() -> Nat: ...
def perm(g: Nat, i: Nat) -> Nat: ...
assert all(perm(g, i) < 6 and species(perm(g, i)) == species(i)
           and (perm(g, i) + perm(g, j)) % 2 == (i + j) % 2 and (i == j or perm(g, i) != perm(g, j))
           for g in range(nPerm()) for i in range(6) for j in range(6))

# ---- A pair of particles is a digit in base 36, and a monomial in the variables z is a string of such digits.
def pair(i: Nat, j: Nat) -> Nat:
    return i % 6 * 6 + j % 6
def rev(e: Nat) -> Nat:
    return pair(e, e // 6)
def push(m: Nat, e: Nat) -> Nat:
    return m * 36 + e % 36
def move(g: Nat, e: Nat) -> Nat:
    return pair(perm(g, e // 6 % 6), perm(g, e % 6))
def moved(g: Nat, m: Nat) -> Nat:
    return 0 if m == 0 else push(moved(g, m // 36), move(g, m))
def times(a: Nat, b: Nat) -> Nat:
    return b if a == 0 else push(times(a // 36, b), a)
def degree(m: Nat) -> Nat:
    return 0 if m == 0 else degree(m // 36) + 1
def digit(m: Nat, a: Nat) -> Nat:
    return m if a == 0 else digit(m // 36, a - 1)
def drop(m: Nat, a: Nat) -> Nat:
    return m // 36 if a == 0 else push(drop(m // 36, a - 1), m)

# A product of primes names a monomial regardless of the order of its factors.
def prime(e: Nat) -> Nat: ...
def pairOf(p: Nat) -> Nat: ...
assert all(2 <= prime(e) and (pairOf(prime(e)) == e or pairOf(prime(e)) == rev(e)
                              or (e // 6 % 6 == e % 6 and pairOf(prime(e)) // 6 % 6 == pairOf(prime(e)) % 6))
           and all(d < 2 or prime(e) % d != 0 for d in range(prime(e))) for e in range(36))
def godel(m: Nat) -> Nat:
    return 1 if m == 0 else prime(m % 36) * godel(m // 36)

# A term is the monomial m times the kernel K_c(e, f). Its key and sign are its normal form after the relabelling g.
def term(m: Nat, c: Nat, e: Nat, f: Nat) -> Nat:
    return push(push(m * 3 + c % 3, e), f)
def upright(e: Nat) -> Nat:
    return rev(e) if rev(e) < e else e
def flips(c: Nat, e: Nat) -> Nat:
    return 1 if c != 0 and rev(e) < e else 0
def ordered(m: Nat, c: Nat, e: Nat, f: Nat) -> Nat:
    return term(m, 0, 0, 0) if c == 0 or (c == 1 and e == f and e // 6 % 6 != e % 6) else term(m, c, e, f) if e < f else term(m, c, f, e)
def keyOf(g: Nat, t: Nat) -> Nat:
    return ordered(godel(moved(g, t // 36 // 36 // 3)), t // 36 // 36 % 3, upright(move(g, t // 36)), upright(move(g, t)))
def flipsOf(g: Nat, t: Nat) -> Nat:
    return flips(t // 36 // 36 % 3, move(g, t // 36)) + flips(t // 36 // 36 % 3, move(g, t))
def sgn(n: Nat) -> Real:
    return 1 if n % 2 == 0 else -1

# ---- Basis functions. Element a of orbit o is its representative, relabelled by mover(shape(o), a).
def nOrbit() -> Nat: ...
def nShape() -> Nat: ...
def nIrrep() -> Nat: ...
def cone(o: Nat) -> Nat: ...
def shape(o: Nat) -> Nat: ...
def repLabel(o: Nat) -> Nat: ...
def repMonomial(o: Nat) -> Nat: ...
def size(s: Nat) -> Nat: ...
def maxSize() -> Nat: ...
def mover(s: Nat, a: Nat) -> Nat: ...
@table(nOrbit(), maxSize())
def label(o: Nat, a: Nat) -> Nat:
    return move(mover(shape(o), a), repLabel(o))
@table(nOrbit(), maxSize())
def monomial(o: Nat, a: Nat) -> Nat:
    return moved(mover(shape(o), a), repMonomial(o))

# (free) Where mover(s, a) takes element b of shape u: twice its index, plus 1 for a minus sign.
def offset(s: Nat) -> Nat: ...
def parent(x: Nat) -> Nat: ...
def letter(x: Nat) -> Nat: ...
def forth(k: Nat, y: Nat) -> Nat: ...
def back(k: Nat, y: Nat) -> Nat: ...
def follow(k: Nat, v: Nat) -> Nat:
    return forth(k, v // 2) // 2 * 2 + (forth(k, v // 2) + v) % 2
@table(offset(nShape()), offset(nShape()))
def images(x: Nat, y: Nat) -> Nat:
    return follow(letter(x), images(parent(x), y)) if parent(x) < x else 2 * y
@table(offset(nShape()), offset(nShape()))
def sources(x: Nat, y: Nat) -> Nat:
    return sources(parent(x), back(letter(x), y)) if parent(x) < x else y
def image(s: Nat, a: Nat, u: Nat, b: Nat) -> Nat:
    return images(offset(s) + a, offset(u) + b) - 2 * offset(u)
def source(s: Nat, a: Nat, u: Nat, b: Nat) -> Nat:
    return sources(offset(s) + a, offset(u) + b) - offset(u)

assert all(cone(o) < 3 and shape(o) < nShape() for o in range(nOrbit()))
def agrees(c: Nat, e: Nat, f: Nat, v: Nat) -> Nat:
    return 1 if ((c == 0 or e == f) if v % 2 == 0 else (c != 0 and e == rev(f) and f // 6 % 6 != f % 6)) else 0
assert all(mover(s, a) < nPerm() and all(
               image(s, a, shape(o), b) // 2 < size(shape(o))
               and source(s, a, shape(o), image(s, a, shape(o), b) // 2) == b
               and godel(moved(mover(s, a), monomial(o, b))) == godel(monomial(o, image(s, a, shape(o), b) // 2))
               and agrees(cone(o), move(mover(s, a), label(o, b)), label(o, image(s, a, shape(o), b) // 2), image(s, a, shape(o), b)) == 1
               for b in range(size(shape(o))))
           for o in range(nOrbit()) for s in range(nShape()) for a in range(size(s)))

# For each irreducible representation l, an orbit of shape s gives mult(s, l) combinations of its elements.
def mult(s: Nat, l: Nat) -> Nat: ...
def mixStart(s: Nat, l: Nat) -> Nat: ...
def mixes(k: Nat) -> Real: ...
def mix(s: Nat, l: Nat, p: Nat, a: Nat) -> Real:
    return mixes(mixStart(s, l) + p * size(s) + a)
def nLink() -> Nat: ...
def linkStart(s: Nat, u: Nat, l: Nat) -> Nat: ...
def link(k: Nat, w: Nat) -> Nat: ...
def linkOf(s: Nat, u: Nat, l: Nat, p: Nat, q: Nat) -> Nat:
    return linkStart(s, u, l) + q * mult(s, l) + p
@table(nLink(), maxSize())
def overlap(k: Nat, b: Nat) -> Real:
    return sum(mix(link(k, 0), link(k, 2), link(k, 3), a) * mix(link(k, 1), link(k, 2), link(k, 4), image(link(k, 0), a, link(k, 1), b) // 2)
               * sgn(image(link(k, 0), a, link(k, 1), b)) for a in range(size(link(k, 0)))) if b < size(link(k, 1)) else 0
assert all(cone(v) != cone(o) or all(
               link(linkOf(shape(o), shape(v), l, p, q), 0) == shape(o) and link(linkOf(shape(o), shape(v), l, p, q), 1) == shape(v)
               and link(linkOf(shape(o), shape(v), l, p, q), 2) == l
               and link(linkOf(shape(o), shape(v), l, p, q), 3) == p and link(linkOf(shape(o), shape(v), l, p, q), 4) == q
               for l in range(nIrrep()) for p in range(mult(shape(o), l)) for q in range(mult(shape(v), l)))
           for o in range(nOrbit()) for v in range(o + 1))

# The combinations are the rows of the block (c, l).
def rows(c: Nat, l: Nat) -> Nat: ...
def firstRow(o: Nat, l: Nat) -> Nat: ...
def rowOrbit(c: Nat, l: Nat, i: Nat) -> Nat: ...
assert all(firstRow(o, l) + p < rows(cone(o), l) and rowOrbit(cone(o), l, firstRow(o, l) + p) == o
           for o in range(nOrbit()) for l in range(nIrrep()) for p in range(mult(shape(o), l)))

# ---- Relations. Kinds 1 to 3 are identities in one triangle (i, j, k), and any other is an integration by parts.
def nRel() -> Nat: ...
def relKind(r: Nat) -> Nat: ...
def relAt(w: Nat, r: Nat) -> Nat: ...
def relJump(r: Nat) -> Nat: ...
def relByte(w: Nat, r: Nat) -> Nat: ...
def relStep() -> Real: ...
def monomials(k: Nat) -> Nat: ...
@table(nRel())
def relIndex(r: Nat) -> Nat:
    return relJump(r) // 2 if r == 0 else relIndex(r - 1) + relJump(r) // 2 if relJump(r) % 2 == 0 else relIndex(r - 1) - (relJump(r) + 1) // 2
def relMonomial(r: Nat) -> Nat:
    return monomials(relIndex(r))
def signed(v: Nat) -> Real:
    return sgn(v) * ((v + 1) // 2)
@table(nRel())
def relWeight(r: Nat) -> Real:
    return signed(sum(relByte(w, r) * 256 ** w for w in range(8))) * relStep()
assert all(relAt(1, r) % 6 != relAt(2, r) % 6 and ((relKind(r) != 2 and relKind(r) != 3)
           or (relAt(0, r) % 6 != relAt(1, r) % 6 and relAt(0, r) % 6 != relAt(2, r) % 6)) for r in range(nRel()))

def side(i: Nat, e: Nat) -> Real:
    return real(1 if i % 6 == e // 6 % 6 else 0) - real(1 if i % 6 == e % 6 else 0)
# The gradient of m by particle i, dotted with the vector f.
def gradTerm(m: Nat, f: Nat, n: Nat) -> Nat:
    e = digit(m, n // 3)
    d = drop(m, n // 3)
    return term(d if n % 3 == 0 else push(d, e) if n % 3 == 1 else push(push(d, e), e), 1, e, f)
def gradCoef(m: Nat, i: Nat, n: Nat) -> Real:
    return -side(i, digit(m, n // 3)) / (1 if n % 3 == 1 else 2)
def relCount(kind: Nat, m: Nat) -> Nat:
    return 4 if kind == 1 else 10 if kind == 2 else 10 if kind == 3 else 2 + degree(m) * 3
def relTerm(kind: Nat, m: Nat, i: Nat, j: Nat, k: Nat, n: Nat) -> Nat:
    e = pair(i, j)
    f = pair(i, k)
    g = pair(j, k)
    a = m if n % 2 == 0 else push(m, g)
    b = a if n % 4 < 2 else push(a, f)
    return ((term(a, 2, g, g) if n < 2 else term(a, 0, 0, 0)) if kind == 1 else
            (term(b, 2, e, f) if n < 4 else term(b, 0, 0, 0) if n < 8 else term(push(m, f) if n == 8 else a, 2, e, e)) if kind == 2 else
            (term(a, 0, 0, 0) if n < 2 else term(a, 1, e, f) if n < 4 else term(a, 2, e, f) if n < 6 else
             term(a, 2, pair(j, i), g) if n < 8 else term(a, 2, pair(k, i), pair(k, j))) if kind == 3 else
            term(m, 1, pair(i, i), g) if n == 0 else term(m, 2, g, g) if n == 1 else gradTerm(m, g, n - 2))
def relCoef(kind: Nat, m: Nat, i: Nat, j: Nat, k: Nat, n: Nat) -> Real:
    return ((sgn(n) if n < 2 else -1) if kind == 1 else
            (2 * sgn(n // 2) if n < 4 else -1 if n < 8 else 2 * sgn(n)) if kind == 2 else
            (1 if n < 2 else -1 if n < 4 else sgn(n) if n < 6 else -sgn(n)) if kind == 3 else
            2 if n == 0 else 2 * side(i, pair(j, k)) if n == 1 else gradCoef(m, i, n - 2))

# ---- The weight f, and particle i's share of the form <f psi, (H - E) psi>.
def nWeight() -> Nat: ...
def weightMonomial(k: Nat) -> Nat: ...
def weight(k: Nat) -> Real: ...
def kin(i: Nat) -> Real:
    return 1 / (2 * mass(i) * scale ** 2)
def pot(i: Nat, j: Nat) -> Real:
    return 0 if i == j else sgn(i + j) / (2 * scale)
# The vector field U_i is the sum over j and b of drift(i, 3 j + b) z_ij^b times the vector (i, j).
def theta(s: Nat, kind: Nat, b: Nat) -> Real: ...
def driftOf(i: Nat, j: Nat, b: Nat) -> Real:
    return theta(species(i), 2 if i == j else (i + j) % 2, b)
def drift(i: Nat, a: Nat) -> Real:
    return driftOf(i, a // 3, a % 3)
def lift(m: Nat, i: Nat, a: Nat) -> Nat:
    e = pair(i, a // 3)
    return m if a % 3 == 0 or a // 3 == i else push(m, e) if a % 3 == 1 else push(push(m, e), e)
def liftTerm(t: Nat, i: Nat, a: Nat) -> Nat:
    return term(lift(t // 36 // 36 // 3, i, a), t // 36 // 36, t // 36, t)
# The terms of grad(m).U_i, and of -m U_i.U_i.
def crossTerm(m: Nat, i: Nat, n: Nat, a: Nat) -> Nat:
    return liftTerm(gradTerm(m, pair(i, a // 3), n), i, a)
def squareTerm(m: Nat, i: Nat, a: Nat, b: Nat) -> Nat:
    return term(lift(lift(m, i, a), i, b), 1, pair(i, a // 3), pair(i, b // 3))
def kinCount(m: Nat) -> Nat:
    return 1 + (18 * 18 + (degree(m) * 3 + degree(m) * 3 * 18))
def kinTerm(m: Nat, i: Nat, n: Nat) -> Nat:
    p = n - 1
    q = p - 18 * 18
    r = q - degree(m) * 3
    return (term(m, 1, pair(i, i), pair(i, i)) if n < 1 else squareTerm(m, i, p // 18, p % 18) if p < 18 * 18 else
            gradTerm(m, pair(i, i), q) if q < degree(m) * 3 else crossTerm(m, i, r // 18, r % 18))
def kinCoef(m: Nat, i: Nat, n: Nat) -> Real:
    p = n - 1
    q = p - 18 * 18
    r = q - degree(m) * 3
    return (1 if n < 1 else -drift(i, p // 18) * drift(i, p % 18) if p < 18 * 18 else
            gradCoef(m, i, q) if q < degree(m) * 3 else gradCoef(m, i, r // 18) * drift(i, r % 18))
def formTerm(m: Nat, i: Nat, n: Nat) -> Nat:
    return term(m, 2, pair(i, n), pair(i, n)) if n < 6 else term(m, 0, 0, 0) if n - 6 < 1 else kinTerm(m, i, n - 6 - 1)
def formCoef(m: Nat, i: Nat, n: Nat) -> Real:
    return pot(i, n) if n < 6 else -energy / 6 if n - 6 < 1 else kin(i) * kinCoef(m, i, n - 6 - 1)

# ---- All terms of: sums of squares - relations - form + 2 * slack * (the sum of the kernels' diagonals).
def slack() -> Real: ...
assert 0 < slack() and sum(driftOf(0, 0, b) for b in range(3)) ** 2 < 1
nA = nOrbit() * nOrbit()
nB = nA + nRel()
nC = nB + nWeight() * 6
nGroup = nC + 3
def count(r: Nat) -> Nat:
    return ((size(shape(r % nOrbit())) if r % nOrbit() <= r // nOrbit() and cone(r % nOrbit()) == cone(r // nOrbit()) else 0) if r < nA else
            relCount(relKind(r - nA), relMonomial(r - nA)) if r < nB else
            6 + (1 + kinCount(weightMonomial((r - nB) // 6))) if r < nC else 36)
def gramTerm(o: Nat, v: Nat, b: Nat) -> Nat:
    return term(times(repMonomial(o), monomial(v, b)), cone(o), repLabel(o), label(v, b))
def groupTerm(r: Nat, n: Nat) -> Nat:
    return (gramTerm(r // nOrbit(), r % nOrbit(), n) if r < nA else
            relTerm(relKind(r - nA), relMonomial(r - nA), relAt(0, r - nA), relAt(1, r - nA), relAt(2, r - nA), n) if r < nB else
            formTerm(weightMonomial((r - nB) // 6), (r - nB) % 6, n) if r < nC else term(0, r - nC, n, n))
@table(nGroup + 1)
def start(r: Nat) -> Nat:
    return 0 if r == 0 else start(r - 1) + count(r - 1)
nTerm = start(nGroup)
def findOwner(t: Nat, lo: Nat, n: Nat) -> Nat:
    return lo if n <= 1 else findOwner(t, lo + n // 2, n - n // 2) if start(lo + n // 2) <= t else findOwner(t, lo, n // 2)
@table(nTerm)
def owner(t: Nat) -> Nat:
    return findOwner(t, 0, nGroup)
assert all(owner(start(r) + n) == r for r in range(nGroup) for n in range(count(r)))
@table(nTerm)
def termAt(t: Nat) -> Nat:
    return groupTerm(owner(t), t - start(owner(t)))

# (free) Two relabellings that give a term its least key, with opposite signs if possible.
def cosetStart(x: Nat) -> Nat: ...
def coset(k: Nat) -> Nat: ...
def score(g: Nat, t: Nat, w: Nat) -> Nat:
    return (godel(moved(g, t // 36 // 36 // 3)) * 2 + (flipsOf(g, t) + w) % 2) * nPerm() + g
def best(t: Nat, w: Nat, lo: Nat, n: Nat) -> Nat:
    return score(coset(lo), t, w) if n <= 1 else min(score(coset(lo), t, w), best(t, w, lo + 1, n - 1))
@table(nTerm, 2)
def chosen(t: Nat, w: Nat) -> Nat:
    x = termAt(t) % (3 * 36 * 36)
    return best(termAt(t), w, cosetStart(x), cosetStart(x + 1) - cosetStart(x)) % nPerm()
@table(nTerm)
def key(t: Nat) -> Nat:
    return keyOf(chosen(t, 0), termAt(t))
assert all(chosen(t, 0) < nPerm() and chosen(t, 1) < nPerm() and keyOf(chosen(t, 1), termAt(t)) == key(t) for t in range(nTerm))
def sign(t: Nat) -> Real:
    return (sgn(flipsOf(chosen(t, 0), termAt(t))) + sgn(flipsOf(chosen(t, 1), termAt(t)))) / 2

# (free) A merge sort of the terms by key.
def order0(p: Nat) -> Nat:
    return p
def split1(a: Nat, b: Nat, lo: Nat, n: Nat) -> Nat:
    return lo if n == 0 else split1(a, b, lo, n // 2) if key(order0(b - lo - n // 2 - 1)) < key(order0(a + lo + n // 2)) else split1(a, b, lo + n // 2 + 1, (n - 1) // 2)
@table(nTerm)
def order1(p: Nat) -> Nat:
    q = p % (2 * 1)
    a = p - q
    la = min(1, nTerm - a)
    lb = min(1, nTerm - a - la)
    i = split1(a, p + la, q - lb, min(q, la) - (q - lb))
    return order0(a + i) if i < la and (lb <= q - i or key(order0(a + i)) <= key(order0(p + la - i))) else order0(p + la - i)
# Left out here: 240 repetitive lines, which define split2, order2, split3, order3, split4, order4, split5, order5, split6, order6, split7, order7 and more.

def order(p: Nat) -> Nat:
    return order25(p)
assert all(order(p) < nTerm and (p + 1 == nTerm or key(order(p)) < key(order(p + 1))
           or (key(order(p)) == key(order(p + 1)) and order(p) < order(p + 1))) for p in range(nTerm))

# (free) Each block is a low-rank product, plus a multiple of the identity, plus a correction with one number per moment.
def isNew(t: Nat) -> Nat:
    return 1 if owner(t) < nA and flipsOf(chosen(t, 0), termAt(t)) % 2 == flipsOf(chosen(t, 1), termAt(t)) % 2 else 0
@table(nTerm)
def seen(p: Nat) -> Nat:
    return isNew(order(p)) if p == 0 else seen(p - 1) + (0 if key(order(p - 1)) == key(order(p)) else isNew(order(p)))
def findSeen(k: Nat, lo: Nat, n: Nat) -> Nat:
    return lo if n <= 1 else findSeen(k, lo + n // 2, n - n // 2) if seen(lo + n // 2 - 1) <= k else findSeen(k, lo, n // 2)
@table(seen(nTerm - 1))
def momentKey(k: Nat) -> Nat:
    return key(order(findSeen(k, 0, nTerm)))
def findMoment(x: Nat, lo: Nat, n: Nat) -> Nat:
    return lo if n <= 1 else findMoment(x, lo + n // 2, n - n // 2) if momentKey(lo + n // 2) <= x else findMoment(x, lo, n // 2)
def correctionByte(w: Nat, k: Nat) -> Nat: ...
def correctionStep() -> Real: ...
@table(seen(nTerm - 1))
def corrections(k: Nat) -> Real:
    return signed(sum(correctionByte(w, k) * 256 ** w for w in range(8))) * correctionStep()
@table(start(nA))
def correction(t: Nat) -> Real:
    return sign(t) * corrections(findMoment(key(t), 0, seen(nTerm - 1)))
def rank(c: Nat, l: Nat) -> Nat: ...
def factorStart(c: Nat, l: Nat) -> Nat: ...
def factorByte(w: Nat, k: Nat) -> Nat: ...
def factorStep(c: Nat, l: Nat, k: Nat) -> Real: ...
def place(c: Nat, l: Nat, i: Nat) -> Nat: ...
def margin(c: Nat, l: Nat) -> Real: ...
def orbitScale(o: Nat) -> Real: ...
def blockStart(b: Nat) -> Nat: ...
def findFactor(x: Nat, b: Nat) -> Nat:
    return 0 if b == 0 else b if factorStart(b // nIrrep(), b % nIrrep()) <= x else findFactor(x, b - 1)
@table(factorStart(3, 0))
def factor(x: Nat) -> Real:
    b = findFactor(x, 3 * nIrrep())
    c = b // nIrrep()
    l = b % nIrrep()
    k = (x - factorStart(c, l)) % rank(c, l)
    v = sum(factorByte(w, factorStart(c, l) + k * rows(c, l) + place(c, l, (x - factorStart(c, l)) // rank(c, l))) * 256 ** w for w in range(6))
    return signed(v) * factorStep(c, l, k)
def findBlock(x: Nat, b: Nat) -> Nat:
    return 0 if b == 0 else b if blockStart(b) <= x else findBlock(x, b - 1)
def entry(c: Nat, l: Nat, i: Nat, j: Nat, o: Nat, v: Nat) -> Real:
    x = factorStart(c, l) + i * rank(c, l)
    y = factorStart(c, l) + j * rank(c, l)
    w = orbitScale(o) * orbitScale(v)
    t = start(o * nOrbit() + v)
    q = linkOf(shape(o), shape(v), l, i - firstRow(o, l), j - firstRow(v, l))
    return (1 if o == v else 2) * w * (sum(factor(x + k) * factor(y + k) for k in range(min(rank(c, l), min(place(c, l, i), place(c, l, j)) + 1))) + (margin(c, l) if i == j else 0)
                                       - w * sum(overlap(q, b) * correction(t + b) for b in range(size(shape(v)))))
@table(blockStart(3 * nIrrep()))
def entries(x: Nat) -> Real:
    b = findBlock(x, 3 * nIrrep())
    c = b // nIrrep()
    l = b % nIrrep()
    i = (x - blockStart(b)) // rows(c, l)
    j = (x - blockStart(b)) % rows(c, l)
    return entry(c, l, i, j, rowOrbit(c, l, i), rowOrbit(c, l, j)) if rowOrbit(c, l, j) <= rowOrbit(c, l, i) else 0
def gram(c: Nat, l: Nat, i: Nat, j: Nat) -> Real:
    return entries(blockStart(c * nIrrep() + l) + i * rows(c, l) + j)

# ---- The blocks are positive.
assert all(psd(rows(c, l), lambda i, j: gram(c, l, i, j) if rowOrbit(c, l, j) <= rowOrbit(c, l, i) else 0)
           for l in range(nIrrep()) for c in range(3))

# ---- The terms with equal keys cancel, up to the slack.
def gramCoef(o: Nat, v: Nat, b: Nat) -> Real:
    return sum(gram(cone(o), l, firstRow(o, l) + p, firstRow(v, l) + q) * overlap(linkOf(shape(o), shape(v), l, p, q), b)
               for l in range(nIrrep()) for p in range(mult(shape(o), l)) for q in range(mult(shape(v), l)))
def groupCoef(r: Nat, n: Nat) -> Real:
    return (gramCoef(r // nOrbit(), r % nOrbit(), n) if r < nA else
            -relWeight(r - nA) * relCoef(relKind(r - nA), relMonomial(r - nA), relAt(0, r - nA), relAt(1, r - nA), relAt(2, r - nA), n) if r < nB else
            -weight((r - nB) // 6) * formCoef(weightMonomial((r - nB) // 6), (r - nB) % 6, n) if r < nC else
            0 if r - nC == 2 and n // 6 % 6 == n % 6 else 2 * slack())
@table(nTerm)
def coef(t: Nat) -> Real:
    return groupCoef(owner(t), t - start(owner(t))) * sign(t)
@table(nTerm + 1)
def carried(p: Nat) -> Real:
    return 0 if p == 0 else carried(p - 1) + coef(order(p - 1)) if p < nTerm and key(order(p - 1)) == key(order(p)) else 0
assert show(sum(0 if p + 1 < nTerm and key(order(p)) == key(order(p + 1)) else abs(carried(p) + coef(order(p)))
                for p in range(nTerm))) <= slack()

# ---- The upper bound: a symmetrised sum of Gaussians exp(-sum of A_ij x_i.x_j) has energy below the ceiling.
ceiling = -0.822314138
def nGauss() -> Nat: ...
def amplitude(k: Nat) -> Real: ...
def exponent(k: Nat, i: Nat, j: Nat) -> Real: ...
def compose(g: Nat, h: Nat) -> Nat: ...
def undo(g: Nat, h: Nat) -> Nat: ...
assert 0 < nPerm() and all(compose(g, h) < nPerm() and undo(g, compose(g, h)) == h
                           and all(perm(compose(g, h), i) == perm(h, perm(g, i)) for i in range(6))
                           for g in range(nPerm()) for h in range(nPerm()))
assert all(psd(6, lambda i, j: exponent(k, i, j) - (0.000000000001 if i == j else 0))
           and all(exponent(k, i, j) == exponent(k, j, i) for i in range(6) for j in range(6)) for k in range(nGauss()))
coulomb = 2 / sqrt(pi)

# Elimination gives a matrix t that makes the sum c of the two exponents diagonal.
def element(k: Nat, l: Nat, g: Nat) -> Real:
    @table(6, 6)
    def c0(i: Nat, j: Nat) -> Real:
        return exponent(k, i, j) + exponent(l, perm(g, i), perm(g, j))
    def t0(i: Nat, j: Nat) -> Real:
        return 1 if i == j else 0
    @table(6)
    def r1(j: Nat) -> Real:
        return c0(0, j) / c0(0, 0) if 0 < j else 2 if j == 0 else 0
    @table(6, 6)
    def c1(i: Nat, j: Nat) -> Real:
        return c0(i, j) - r1(i) * c0(0, j) if 0 < i and 0 < j else c0(i, j) if i == j else 0
    @table(6, 6)
    def t1(i: Nat, j: Nat) -> Real:
        return t0(i, j) if j < 0 else t0(i, j) - t0(i, 0) * r1(j)
    @table(6)
    def r2(j: Nat) -> Real:
        return c1(1, j) / c1(1, 1) if 1 < j else 2 if j == 1 else 0
    @table(6, 6)
    def c2(i: Nat, j: Nat) -> Real:
        return c1(i, j) - r2(i) * c1(1, j) if 1 < i and 1 < j else c1(i, j) if i == j else 0
    @table(6, 6)
    def t2(i: Nat, j: Nat) -> Real:
        return t1(i, j) if j < 1 else t1(i, j) - t1(i, 1) * r2(j)
    @table(6)
    def r3(j: Nat) -> Real:
        return c2(2, j) / c2(2, 2) if 2 < j else 2 if j == 2 else 0
    @table(6, 6)
    def c3(i: Nat, j: Nat) -> Real:
        return c2(i, j) - r3(i) * c2(2, j) if 2 < i and 2 < j else c2(i, j) if i == j else 0
    @table(6, 6)
    def t3(i: Nat, j: Nat) -> Real:
        return t2(i, j) if j < 2 else t2(i, j) - t2(i, 2) * r3(j)
    @table(6)
    def r4(j: Nat) -> Real:
        return c3(3, j) / c3(3, 3) if 3 < j else 2 if j == 3 else 0
    … (15 more lines like those above)
    @table(6)
    def width(j: Nat) -> Real:
        return 1 / sqrt(c5(j, j))
    @table(6, 6)
    def t(i: Nat, j: Nat) -> Real:
        return t5(i, j) * width(j)
    return prod(width(j) for j in range(6)) ** 3 * (
        sum(3 / mass(i) * sum(sum(exponent(k, i, a) * t(a, j) for a in range(6)) * sum(exponent(l, perm(g, i), perm(g, a)) * t(a, j) for a in range(6))
                              for j in range(6)) for i in range(6))
        + sum(sgn(i + a) * (coulomb / sqrt(sum((t(i, j) - t(a, j)) ** 2 for j in range(6)))) for i in range(6) for a in range(i))
        - ceiling)

@table(nGauss(), nGauss())
def summand(k: Nat, l: Nat) -> Real:
    return 0 if k < l else (1 if k == l else 2) * (amplitude(k) * amplitude(l) * sum(element(k, l, g) for g in range(nPerm())))
assert show(sum(summand(k, l) for k in range(nGauss()) for l in range(nGauss()))) < 0
```

The certificate's arrays, by value or by size: prime: 36; pairOf: 54; nOrbit = 1633; nShape = 18; nIrrep = 9; cone: 1633; shape: 1633; repLabel: 1633; repMonomial: 1633; size = [6, 6, 9, 12, 18, 18, 18, 18, 18, 36, 36, 36, 36, 36, 36, 36, 36, 72]; maxSize = 72; mover: 18 × 72; offset = [0, 6, 12, 21, 33, 51, 69, 87, 105, 123, 159, 195, 231, 267, 303, 339, 375, 411, 483]; parent: 483; letter: 483; forth: 5 × 483; back: 5 × 483; mult: 18 × 9; mixStart: 18 × 9; mixes: 5409; nLink = 1843; linkStart: 18 × 18 × 9; link: 1843 × 5; rows: 3 × 9; firstRow: 1633 × 9; rowOrbit: 3 × 9 × 2514; nRel = 331750; relKind: 331750; relAt: 3 × 331750; monomials: 127682; relJump: 331750; relByte: 8 × 331750; relStep = 1.862645149230957e-09; nWeight = 1179; weightMonomial: 1179; weight: 1179; theta = [[[0.132, 0.18, 0.06], [0.032, -0.156, -0.09], [0.19, 0.0, 0.0]]]; slack = 2.2727272727272694e-09; correctionByte: 8 × 1236851; correctionStep = 1.0842021724855044e-19; rank = [[0, 0, 0, 0, 0, 0, 0, 0, 0], [475, 389, 329, 392, 212, 142, 62, 65, 143], [500, 416, 368, 434, 237, 137, 67, 77, 129]]; factorStart: 4 × 9; factorByte: 6 × 7414717; place: 3 × 9 × 2514; factorStep: 3 × 9 × 500; margin: 3 × 9; orbitScale: 1633; blockStart: 28; cosetStart: 3889; coset: 108720; nPerm = 72; perm: 72 × 6; nGauss = 280; amplitude: 280; exponent: 280 × 6 × 6; compose: 72 × 72; undo: 72 × 72.

The calls to `show` printed:

```text
[7.243102271774572401901877e-10 +/- 5.76e-22]
[-4.716595427057532912726323e-9 +/- 4.76e-18]
```

## Proof

Comments that start with `-->` or `/->` are Lean's own output: what is new in the first goal and its hypotheses before the next tactic, apart from very long entries. In them, … is a subterm that hasn't changed since that goal or hypothesis was last shown.

```lean
noncomputable section

namespace Drop

open Finset
open scoped RealInnerProductSpace

/-! ## The algebra at one point of configuration space -/

scoped notation "I" => Fin 6
abbrev Ed := I × I
abbrev Conf := I → Space

/-- The variables `z`, the square of the wave function, and the three kernels, at one point. -/
structure Pt where
  z : Ed → ℝ
  one : ℝ
  K : ℕ → Ed → Ed → ℝ

def mv (σ : Equiv.Perm I) (e : Ed) : Ed := (σ e.1, σ e.2)

def dir (i : I) (e : Ed) : ℝ := (if i = e.1 then 1 else 0) - (if i = e.2 then 1 else 0)

/-- A kernel that is a sum of squares. -/
def Squares (K : Ed → Ed → ℝ) : Prop :=
  ∃ (n : ℕ) (φ : Fin n → Ed → ℝ), ∀ e f, K e f = ∑ m, φ m e * φ m f

namespace Pt

def Z (P : Pt) (l : List Ed) : ℝ := (l.map P.z).prod

def comp (P : Pt) (σ : Equiv.Perm I) : Pt :=
  ⟨fun e => P.z (mv σ e), P.one, fun c e f => P.K c (mv σ e) (mv σ f)⟩

structure Ok (P : Pt) : Prop where
  z_swap : ∀ i j, P.z (j, i) = P.z (i, j)
  z_diag : ∀ i, P.z (i, i) = 1
  z_abs : ∀ e, |P.z e| ≤ 1
  pos : ∀ c, Squares (P.K c)
  anti : ∀ c i j f, c ≠ 0 → i ≠ j → P.K c (j, i) f = -P.K c (i, j) f
  zero : ∀ e f, P.K 0 e f = P.one
  unit : ∀ e : Ed, e.1 ≠ e.2 → P.K 1 e e = P.one
  nil : ∀ e : Ed, e.1 = e.2 → P.K 2 e e = 0
  r1 : ∀ j k, j ≠ k → (1 - P.z (j, k)) * P.K 2 (j, k) (j, k) = (1 + P.z (j, k)) * P.one
  r2 : ∀ i j k, i ≠ j → i ≠ k → j ≠ k →
    2 * (1 - P.z (i, k)) * (1 + P.z (j, k)) * P.K 2 (i, j) (i, k) =
      (1 + P.z (i, k)) * (1 + P.z (j, k)) * P.one + 2 * (P.z (j, k) - P.z (i, k)) * P.K 2 (i, j) (i, j)
  r3 : ∀ i j k, i ≠ j → i ≠ k → j ≠ k →
    (1 + P.z (j, k)) * (P.one - P.K 1 (i, j) (i, k)) =
      (1 - P.z (j, k)) * (P.K 2 (j, i) (j, k) + P.K 2 (k, i) (k, j) - P.K 2 (i, j) (i, k))

lemma Ok.comp {P : Pt} (h : P.Ok) (σ : Equiv.Perm I) : (P.comp σ).Ok where
  z_swap _ _ := h.z_swap _ _
  z_diag _ := h.z_diag _
  z_abs _ := h.z_abs _
  pos c := let ⟨n, φ, H⟩ := h.pos c; ⟨n, fun m e => φ m (mv σ e), fun _ _ => H _ _⟩
  anti c _ _ _ hc hij := h.anti c _ _ _ hc (σ.injective.ne hij)
  zero _ _ := h.zero _ _
  unit e he := h.unit (mv σ e) (σ.injective.ne he)
  nil e he := h.nil (mv σ e) (congrArg σ he)
  r1 _ _ a := h.r1 _ _ (σ.injective.ne a)
  r2 _ _ _ a b c := h.r2 _ _ _ (σ.injective.ne a) (σ.injective.ne b) (σ.injective.ne c)
  r3 _ _ _ a b c := h.r3 _ _ _ (σ.injective.ne a) (σ.injective.ne b) (σ.injective.ne c)

lemma Ok.symm {P : Pt} (h : P.Ok) (c e f) : P.K c e f = P.K c f e := by
  obtain ⟨n, φ, H⟩ := h.pos c
  --> n : ℕ;  φ : Fin n → Ed → ℝ;  H : ∀ (e f : Ed), P.K c e f = ∑ m, φ m e * φ m f
  simp only [H, mul_comm]

lemma Ok.nonneg {P : Pt} (h : P.Ok) (c e) : 0 ≤ P.K c e e := by
  obtain ⟨n, φ, H⟩ := h.pos c
  --> n : ℕ;  φ : Fin n → Ed → ℝ;  H : ∀ (e f : Ed), P.K c e f = ∑ m, φ m e * φ m f
  rw [H]; /-> ⊢ 0 ≤ ∑ m, φ m e * φ m e -/ exact sum_nonneg fun _ _ => mul_self_nonneg _

def bound (P : Pt) : ℝ := ∑ c ∈ range 3, ∑ e, P.K c e e

lemma Ok.diag_le {P : Pt} (h : P.Ok) {c} (hc : c < 3) (e) : P.K c e e ≤ P.bound :=
  (single_le_sum (f := fun e => P.K c e e) (fun e _ => h.nonneg c e) (mem_univ e)).trans
    (single_le_sum (f := fun c => ∑ e, P.K c e e) (fun c _ => sum_nonneg fun e _ => h.nonneg c e)
      (mem_range.2 hc))

lemma Ok.Z_abs {P : Pt} (h : P.Ok) (l) : |P.Z l| ≤ 1 := by
  induction l with
  --> ⊢ |P.Z []| ≤ 1
  | nil => simp [Z]
  | cons e l ih =>
    --> e : Ed;  ih : |P.Z l| ≤ 1  ⊢ |P.Z (e :: l)| ≤ 1
    show |P.z e * P.Z l| ≤ 1
    rw [abs_mul]; /-> ⊢ |P.z e| * |P.Z l| ≤ 1 -/ exact mul_le_one₀ (h.z_abs e) (abs_nonneg _) ih

lemma Ok.abs_le {P : Pt} (h : P.Ok) {c} (hc : c < 3) (e f l) : |P.K c e f * P.Z l| ≤ P.bound := by
  have h1 : |P.K c e f| ≤ (P.K c e e + P.K c f f) / 2 := by
    obtain ⟨n, φ, H⟩ := h.pos c
    --> n : ℕ;  φ : Fin n → Ed → ℝ;  H : ∀ (e f : Ed), P.K c e f = ∑ m, φ m e * φ m f
    rw [H, H, H, ← sum_add_distrib, sum_div]
    --> ⊢ |∑ m, φ m e * φ m f| ≤ ∑ i, (φ i e * φ i e + φ i f * φ i f) / 2
    refine (abs_sum_le_sum_abs _ _).trans (sum_le_sum fun m _ => _root_.abs_le.2 ⟨?_, ?_⟩)
    --> m : Fin n;  x✝ : m ∈ univ  ⊢ -((φ m e * φ m e + φ m f * φ m f) / 2) ≤ φ m e * φ m f
    · nlinarith [sq_nonneg (φ m e + φ m f)]
    --> m : Fin n;  x✝ : m ∈ univ  ⊢ φ m e * φ m f ≤ (φ m e * φ m e + φ m f * φ m f) / 2
    · nlinarith [sq_nonneg (φ m e - φ m f)]
  rw [abs_mul]
  --> ⊢ |P.K c e f| * |P.Z l| ≤ P.bound
  refine (mul_le_of_le_one_right (abs_nonneg _) (h.Z_abs l)).trans ?_
  --> ⊢ |P.K c e f| ≤ P.bound
  linarith [h.diag_le hc e, h.diag_le hc f]

/-- The gradient of a monomial by particle `i`, dotted with the vector `f`. -/
def grad (P : Pt) (i : I) (f : Ed) : List Ed → ℝ
  | [] => 0
  | e :: l => -dir i e / 2 * (1 + P.z e) ^ 2 * P.K 1 e f * P.Z l + P.z e * grad P i f l

/-- A divergence. -/
def ibp (P : Pt) (i : I) (f : Ed) (l : List Ed) : ℝ :=
  (2 * P.K 1 (i, i) f + 2 * dir i f * P.K 2 f f) * P.Z l + P.grad i f l

/-- The coefficient of the vector `(i, j)` in the field `U_i`. -/
def coef (P : Pt) (γ : I → I → ℕ → ℝ) (i j : I) : ℝ := ∑ b ∈ range 3, γ i j b * P.z (i, j) ^ b

/-- `l |s_i|² + ∇_i l · s_i + ∇_i l · U_i - l |U_i|²`. -/
def motion (P : Pt) (γ : I → I → ℕ → ℝ) (i : I) (l : List Ed) : ℝ :=
  (P.K 1 (i, i) (i, i) - ∑ j, P.coef γ i j * ∑ k, P.coef γ i k * P.K 1 (i, j) (i, k)) * P.Z l
    + P.grad i (i, i) l + ∑ j, P.coef γ i j * P.grad i (i, j) l

/-- For `γ = 0`, the integrand of `⟨l ψ, (H - E) ψ⟩`. -/
def form (P : Pt) (γ : I → I → ℕ → ℝ) (κ : I → ℝ) (v : I → I → ℝ) (E : ℝ) (l : List Ed) : ℝ :=
  ∑ i, ((∑ j, v i j * P.K 2 (i, j) (i, j) - E / 6 * P.one) * P.Z l + κ i * P.motion γ i l)

lemma Z_comp (P : Pt) (σ l) : (P.comp σ).Z l = P.Z (l.map (mv σ)) := by
  simp [Z, comp, Function.comp_def]

lemma dir_mv (σ : Equiv.Perm I) (i e) : dir (σ i) (mv σ e) = dir i e := by simp [dir, mv]

lemma grad_comp (P : Pt) (σ i f l) :
    (P.comp σ).grad i f l = P.grad (σ i) (mv σ f) (l.map (mv σ)) := by
  induction l with
  --> ⊢ (P.comp σ).grad i f [] = P.grad (σ i) (mv σ f) (List.map (mv σ) [])
  | nil => rfl
  --> e : Ed;  ih : (P.comp σ).grad i f l = P.grad (σ i) (mv σ f) (List.map (mv σ) l)
  --> ⊢ (P.comp σ).grad i f (e :: l) = P.grad (σ i) (mv σ f) (List.map (mv σ) (e :: l))
  | cons e l ih => simp only [grad, List.map_cons, ih, Z_comp, dir_mv]; /-> ⊢ -dir i e / 2 * (1 + (P.comp σ).z e) ^ 2 * (P.comp σ).K 1 e f * P.Z (List.map (mv σ) l) + (P.comp σ).z e * P.grad (σ i) (mv σ f) (List.map (mv σ) l) = -dir i e / 2 * (1 + P.z (mv σ e)) ^ 2 * P.K 1 (mv σ e) (mv σ f) * P.Z (List.map (mv σ) l) + P.z (mv σ e) * P.grad (σ i) (mv σ f) (List.map (mv σ) l) -/ rfl

lemma ibp_comp (P : Pt) (σ i f l) :
    (P.comp σ).ibp i f l = P.ibp (σ i) (mv σ f) (l.map (mv σ)) := by
  simp only [ibp, grad_comp, Z_comp, dir_mv]; /-> ⊢ (2 * (P.comp σ).K 1 (i, i) f + 2 * dir i f * (P.comp σ).K 2 f f) * P.Z (List.map (mv σ) l) + P.grad (σ i) (mv σ f) (List.map (mv σ) l) = (2 * P.K 1 (σ i, σ i) (mv σ f) + 2 * dir i f * P.K 2 (mv σ f) (mv σ f)) * P.Z (List.map (mv σ) l) + P.grad (σ i) (mv σ f) (List.map (mv σ) l) -/ rfl

lemma form_comp (P : Pt) (σ : Equiv.Perm I) {γ : I → I → ℕ → ℝ} {κ : I → ℝ} {v : I → I → ℝ} (E l)
    (hκ : ∀ i, κ (σ i) = κ i) (hv : ∀ i j, v (σ i) (σ j) = v i j) (hγ : ∀ i j, γ (σ i) (σ j) = γ i j) :
    (P.comp σ).form γ κ v E l = P.form γ κ v E (l.map (mv σ)) := by
  refine Fintype.sum_equiv σ _ _ fun i => ?_
  --> i : I
  --> ⊢ (∑ j, v i j * (P.comp σ).K 2 (i, j) (i, j) - E / 6 * (P.comp σ).one) * (P.comp σ).Z l + κ i * (P.comp σ).motion γ i l = (∑ j, v (σ i) j * P.K 2 (σ i, j) (σ i, j) - E / 6 * P.one) * P.Z (List.map (mv σ) l) + κ (σ i) * P.motion γ (σ i) (List.map (mv σ) l)
  have c (A : I → ℝ) : ∑ j, P.coef γ (σ i) j * A j = ∑ j, (P.comp σ).coef γ i j * A (σ j) :=
    (Fintype.sum_equiv σ _ _ fun j => by simp only [coef, hγ]; rfl).symm
  rw [← Equiv.sum_comp σ (fun j => v (σ i) j * _)]
  --> ⊢ … = (∑ i_1, v (σ i) (σ i_1) * P.K 2 (σ i, σ i_1) (σ i, σ i_1) - E / 6 * P.one) * P.Z (List.map (mv σ) l) + …
  simp only [motion, c, grad_comp, Z_comp, hκ, hv]; rfl

end Pt

/-! ## What the numerical facts say at one point -/

section Certificate
open Numerics

lemma sum_of_injOn {n : ℕ} {π : ℕ → ℕ} (h1 : ∀ b < n, π b < n)
    (h2 : ∀ a < n, ∀ b < n, π a = π b → a = b) (F : ℕ → ℝ) :
    ∑ b ∈ range n, F (π b) = ∑ b ∈ range n, F b := by
  have inj : Set.InjOn π (range n) := fun a ha b hb => h2 a (by simpa using ha) b (by simpa using hb)
  have : (range n).image π = range n := by
    refine eq_of_subset_of_card_le ?_ (by rw [card_image_of_injOn inj])
    simpa [image_subset_iff] using h1
  rw [← sum_image inj, this]

lemma sum_rectangle (n m : ℕ) (F : ℕ → ℕ → ℝ) :
    ∑ r ∈ range (n * m), F (r / m) (r % m) = ∑ a ∈ range n, ∑ b ∈ range m, F a b := by
  induction n with
  | zero => simp
  | succ n ih =>
    rw [Nat.succ_mul, sum_range_add, ih, sum_range_succ]
    congr 1
    refine sum_congr rfl fun b hb => ?_
    have hb := mem_range.1 hb
    rw [add_comm, Nat.add_mul_div_right _ _ (by omega), Nat.div_eq_of_lt hb]
    simp [Nat.mod_eq_of_lt hb]

lemma psd_pull {ι : Type} {n : ℕ} {m : ℕ → ℕ → ℝ} (h : psd n m) (s : Finset ι) (φ : ι → ℕ)
    (x : ι → ℝ) (hφ : ∀ a ∈ s, φ a < n) : 0 ≤ ∑ a ∈ s, ∑ b ∈ s, x a * m (φ a) (φ b) * x b := by
  have k (F : ℕ → ℝ) : ∑ i ∈ range n, (∑ a ∈ s, if φ a = i then x a else 0) * F i
      = ∑ a ∈ s, x a * F (φ a) := by
    simp only [sum_mul]; rw [sum_comm]
    --> ⊢ ∑ y ∈ s, ∑ x_1 ∈ range n, (if φ y = x_1 then x y else 0) * F x_1 = ∑ a ∈ s, x a * F (φ a)
    exact sum_congr rfl fun a ha => by simp [hφ a ha]
  have := h fun i => ∑ a ∈ s, if φ a = i then x a else 0
  --> this : 0 ≤ ∑ i ∈ range n, ∑ j ∈ range n, (∑ a ∈ s, if φ a = i then x a else 0) * m i j * ∑ a ∈ s, if φ a = j then x a else 0
  simp only [mul_assoc, ← mul_sum, mul_comm (m _ _), k] at this ⊢
  --> this : 0 ≤ ∑ a ∈ s, x a * ∑ a_1 ∈ s, x a_1 * m (φ a) (φ a_1)
  --> ⊢ 0 ≤ ∑ x_1 ∈ s, x x_1 * ∑ i ∈ s, x i * m (φ x_1) (φ i)
  exact this

def ix (n : ℕ) : I := ⟨n % 6, by omega⟩
def ed (e : ℕ) : Ed := (ix (e / 6), ix e)
def ls (m : ℕ) : List Ed := if m = 0 then [] else ed m :: ls (m / 36)

lemma ix_eq {a b : ℕ} : ix a = ix b ↔ a % 6 = b % 6 := by simp [ix]
lemma ix_val (i : I) : ix i = i := Fin.ext (Nat.mod_eq_of_lt i.2)
lemma ed_pair (i j) : ed (pair i j) = (ix i, ix j) := by
  simp only [ed, pair, Prod.mk.injEq, ix_eq]; /-> ⊢ (i % 6 * 6 + j % 6) / 6 % 6 = i % 6 ∧ (i % 6 * 6 + j % 6) % 6 = j % 6 -/ omega
lemma ed_rev (e) : ed (rev e) = ((ed e).2, (ed e).1) := ed_pair _ _
lemma ed_mod (e) : ed (e % 36) = ed e := by simp only [ed, Prod.mk.injEq, ix_eq]; /-> ⊢ e % 36 / 6 % 6 = e / 6 % 6 ∧ e % 36 % 6 = e % 6 -/ omega
lemma ed_push (m e) : ed (push m e) = ed e := by
  rw [← ed_mod, ← ed_mod e]; congr 1; unfold push; /-> ⊢ (m * 36 + e % 36) % 36 = e % 36 -/ omega
lemma push_div (m e) : push m e / 36 = m := by unfold push; /-> ⊢ (m * 36 + e % 36) / 36 = m -/ omega
lemma sgn_eq (n) : sgn n = (-1) ^ n := by
  rw [neg_one_pow_eq_pow_mod_two, sgn]
  rcases Nat.mod_two_eq_zero_or_one n with h | h <;> simp [h]
lemma side_eq (i e) : side i e = dir (ix i) (ed e) := by simp [side, dir, ed, ix_eq]

@[elab_as_elim]
lemma digits_induction {p : ℕ → Prop} (m) (zero : p 0) (step : ∀ m, m ≠ 0 → p (m / 36) → p m) : p m := by
  induction m using Nat.strong_induction_on with | _ m ih => ?_
  --> ih : ∀ m_1 < m, p m_1
  by_cases h : m = 0
  --> h : m = 0
  · exact h ▸ zero
  --> h : ¬m = 0
  · exact step m h (ih _ (by omega))

def M (P : Pt) (m : ℕ) : ℝ := P.Z (ls m)
def val (P : Pt) (t : ℕ) : ℝ := P.K (t / 36 / 36 % 3) (ed (t / 36)) (ed t) * M P (t / 36 / 36 / 3)
def Mhat (P : Pt) (n : ℕ) : ℝ := P.Z (n.primeFactorsList.map fun p => ed (pairOf p))
def hat (P : Pt) (t : ℕ) : ℝ := P.K (t / 36 / 36 % 3) (ed (t / 36)) (ed t) * Mhat P (t / 36 / 36 / 3)

variable {P : Pt}

lemma M_zero : M P 0 = 1 := by rw [M, ls]; /-> ⊢ P.Z (if 0 = 0 then [] else ed 0 :: ls (0 / 36)) = 1 -/ rfl
lemma M_step {m} (h : m ≠ 0) : M P m = P.z (ed m) * M P (m / 36) := by rw [M, ls, if_neg h]; /-> ⊢ P.Z (ed m :: ls (m / 36)) = P.z (ed m) * M P (m / 36) -/ rfl

lemma M_push (h : P.Ok) (m e) : M P (push m e) = P.z (ed e) * M P m := by
  have this (m) : M P m = P.z (ed m) * M P (m / 36) := by
    by_cases hm : m = 0
    --> hm : m = 0
    · simp [hm, ed, h.z_diag]
    --> hm : ¬m = 0
    · exact M_step hm
  rw [this, ed_push, push_div]

lemma M_times (h : P.Ok) (a b) : M P (times a b) = M P a * M P b := by
  induction a using digits_induction with
  --> ⊢ M P (times 0 b) = M P 0 * M P b
  | zero => rw [times]; /-> ⊢ M P (if 0 = 0 then b else push (times (0 / 36) b) 0) = M P 0 * M P b -/ simp [M_zero]
  --> ha : a ≠ 0;  ih : M P (times (a / 36) b) = M P (a / 36) * M P b
  | step a ha ih => rw [times, if_neg ha, M_push h, ih, M_step ha, mul_assoc]

lemma val_term (m c e f) : val P (term m c e f) = P.K (c % 3) (ed e) (ed f) * M P m := by
  simp only [val, term, push_div, ed_push]; /-> ⊢ P.K ((m * 3 + c % 3) % 3) (ed e) (ed f) * M P ((m * 3 + c % 3) / 3) = P.K (c % 3) (ed e) (ed f) * M P m -/ congr 2 <;> omega

lemma hat_term (m c e f) : hat P (term m c e f) = P.K (c % 3) (ed e) (ed f) * Mhat P m := by
  simp only [hat, term, push_div, ed_push]; /-> ⊢ P.K ((m * 3 + c % 3) % 3) (ed e) (ed f) * Mhat P ((m * 3 + c % 3) / 3) = P.K (c % 3) (ed e) (ed f) * Mhat P m -/ congr 2 <;> omega

lemma Mhat_godel (F : Facts) (h : P.Ok) (m) : godel m ≠ 0 ∧ Mhat P (godel m) = M P m := by
  induction m using digits_induction with
  --> ⊢ godel 0 ≠ 0 ∧ Mhat P (godel 0) = M P 0
  | zero => rw [godel]; /-> ⊢ (if 0 = 0 then 1 else prime (0 % 36) * godel (0 / 36)) ≠ 0 ∧ Mhat P (if 0 = 0 then 1 else prime (0 % 36) * godel (0 / 36)) = M P 0 -/ simp [M_zero, Mhat, Pt.Z]
  | step m hm ih =>
    --> hm : m ≠ 0;  ih : godel (m / 36) ≠ 0 ∧ Mhat P (godel (m / 36)) = M P (m / 36)
    obtain ⟨h2, he, hd⟩ := F.2.1 (m % 36) (by omega)
    --> h2 : 2 ≤ prime (m % 36)
    --> he : pairOf (prime (m % 36)) = m % 36 ∨ pairOf (prime (m % 36)) = rev (m % 36) ∨ m % 36 / 6 % 6 = m % 36 % 6 ∧ pairOf (prime (m % 36)) / 6 % 6 = pairOf (prime (m % 36)) % 6
    --> hd : ∀ d < prime (m % 36), d < 2 ∨ prime (m % 36) % d ≠ 0
    have hp : (prime (m % 36)).Prime := Nat.prime_def_lt'.2 ⟨h2, fun d a b c => by
      --> d : ℕ;  a : 2 ≤ d;  b : d < prime (m % 36);  c : d ∣ prime (m % 36)  ⊢ False
      have := hd d b; have := Nat.mod_eq_zero_of_dvd c; /-> this✝ : d < 2 ∨ prime (m % 36) % d ≠ 0;  this : prime (m % 36) % d = 0 -/ omega⟩
    have hz : P.z (ed (pairOf (prime (m % 36)))) = P.z (ed (m % 36)) := by
      rcases he with he | he | ⟨a, b⟩
      --> he : pairOf (prime (m % 36)) = m % 36
      · rw [he]
      --> he : pairOf (prime (m % 36)) = rev (m % 36)
      · rw [he, ed_rev, h.z_swap]
      --> a : m % 36 / 6 % 6 = m % 36 % 6;  b : pairOf (prime (m % 36)) / 6 % 6 = pairOf (prime (m % 36)) % 6
      · rw [ed, ed, ix_eq.2 a, ix_eq.2 b, h.z_diag, h.z_diag]
    rw [godel, if_neg hm, M_step hm, ← ih.2, ← ed_mod m, ← hz]
    --> ⊢ prime (m % 36) * godel (m / 36) ≠ 0 ∧ Mhat P (prime (m % 36) * godel (m / 36)) = P.z (ed (pairOf (prime (m % 36)))) * Mhat P (godel (m / 36))
    refine ⟨mul_ne_zero hp.ne_zero ih.1, ?_⟩
    --> ⊢ Mhat P (prime (m % 36) * godel (m / 36)) = P.z (ed (pairOf (prime (m % 36)))) * Mhat P (godel (m / 36))
    unfold Mhat Pt.Z
    --> ⊢ (List.map P.z (List.map (fun p => ed (pairOf p)) (prime (m % 36) * godel (m / 36)).primeFactorsList)).prod = P.z (ed (pairOf (prime (m % 36)))) * (List.map P.z (List.map (fun p => ed (pairOf p)) (godel (m / 36)).primeFactorsList)).prod
    rw [(((Nat.perm_primeFactorsList_mul hp.ne_zero ih.1).map _).map _).prod_eq,
      Nat.primeFactorsList_prime hp]
    --> ⊢ (List.map P.z (List.map (fun p => ed (pairOf p)) ([prime (m % 36)] ++ (godel (m / 36)).primeFactorsList))).prod = …
    rfl

/-- The relabellings that leave the Hamiltonian alone. -/
def Symmetry (σ : Equiv.Perm I) : Prop :=
  ∀ i j : I, species (σ i) = species i ∧ ((σ i : ℕ) + σ j) % 2 = ((i : ℕ) + j) % 2

lemma exists_group : ∃ G : Finset (Equiv.Perm I), ∀ σ, σ ∈ G ↔ Symmetry σ :=
  (Set.toFinite {σ | Symmetry σ}).exists_finset

def G : Finset (Equiv.Perm I) := exists_group.choose
lemma mem_G {σ} : σ ∈ G ↔ Symmetry σ := exists_group.choose_spec σ

lemma exists_perm (F : Facts) {g} (hg : g < nPerm) : ∃ σ ∈ G, ∀ i : I, perm g i = σ i := by
  have H (i j : I) := F.1 g hg i i.2 j j.2
  --> H : ∀ (i j : I), perm g ↑i < 6 ∧ species (perm g ↑i) = species ↑i ∧ (perm g ↑i + perm g ↑j) % 2 = (↑i + ↑j) % 2 ∧ (↑i = ↑j ∨ perm g ↑i ≠ perm g ↑j)
  have inj : Function.Injective fun i : I => (⟨perm g i, (H i i).1⟩ : I) := fun i j h =>
    Fin.ext ((H i j).2.2.2.resolve_right (not_not.2 (congrArg Fin.val h)))
  exact ⟨Equiv.ofBijective _ (Finite.injective_iff_bijective.1 inj),
    mem_G.2 fun i j => ⟨(H i j).2.1, (H i j).2.2.1⟩, fun _ => rfl⟩

lemma ed_move {g} {σ : Equiv.Perm I} (hσ : ∀ i : I, perm g i = σ i) (e) :
    ed (move g e) = mv σ (ed e) := by
  have this (n) : ix (perm g (n % 6)) = σ (ix n) := by rw [← ix_val (σ _), ← hσ]; /-> ⊢ ix (perm g (n % 6)) = ix (perm g ↑(ix n)) -/ rfl
  rw [move, ed_pair, this, this]; /-> ⊢ (σ (ix (e / 6)), σ (ix e)) = mv σ (ed e) -/ rfl

lemma M_moved (h : P.Ok) {g} {σ : Equiv.Perm I} (hσ : ∀ i : I, perm g i = σ i) (m) :
    M P (moved g m) = M (P.comp σ) m := by
  induction m using digits_induction with
  --> ⊢ M P (moved g 0) = M (P.comp σ) 0
  | zero => rw [moved]; /-> ⊢ M P (if 0 = 0 then 0 else push (moved g (0 / 36)) (move g 0)) = M (P.comp σ) 0 -/ simp [M_zero]
  --> hm : m ≠ 0;  ih : M P (moved g (m / 36)) = M (P.comp σ) (m / 36)
  | step m hm ih => rw [moved, if_neg hm, M_push h, ih, M_step hm, ed_move hσ]; /-> ⊢ P.z (mv σ (ed m)) * M (P.comp σ) (m / 36) = (P.comp σ).z (ed m) * M (P.comp σ) (m / 36) -/ rfl

lemma val_key (F : Facts) (h : P.Ok) {g} {σ : Equiv.Perm I} (hσ : ∀ i : I, perm g i = σ i) (t) :
    val (P.comp σ) t = sgn (flipsOf g t) * hat P (keyOf g t) := by
  have h1 (m c e f) (hc : c < 3) : hat P (ordered m c e f) = P.K c (ed e) (ed f) * Mhat P m := by
    unfold ordered
    --> ⊢ hat P (if c = 0 ∨ c = 1 ∧ e = f ∧ e / 6 % 6 ≠ e % 6 then term m 0 0 0 else if e < f then term m c e f else term m c f e) = P.K c (ed e) (ed f) * Mhat P m
    split_ifs with a b <;> rw [hat_term]
    --> a : c = 0 ∨ c = 1 ∧ e = f ∧ e / 6 % 6 ≠ e % 6
    --> ⊢ P.K (0 % 3) (ed 0) (ed 0) * Mhat P m = P.K c (ed e) (ed f) * Mhat P m
    · rcases a with rfl | ⟨rfl, rfl, a⟩
      --> hc : 0 < 3  ⊢ P.K (0 % 3) (ed 0) (ed 0) * Mhat P m = P.K 0 (ed e) (ed f) * Mhat P m
      · simp only [Nat.zero_mod, h.zero]
      --> hc : 1 < 3;  a : e / 6 % 6 ≠ e % 6
      --> ⊢ P.K (0 % 3) (ed 0) (ed 0) * Mhat P m = P.K 1 (ed e) (ed e) * Mhat P m
      · rw [h.unit (ed e) (mt ix_eq.1 a), Nat.zero_mod, h.zero]
    --> a : ¬(c = 0 ∨ c = 1 ∧ e = f ∧ e / 6 % 6 ≠ e % 6);  b : e < f
    --> ⊢ P.K (c % 3) (ed e) (ed f) * Mhat P m = P.K c (ed e) (ed f) * Mhat P m
    · rw [Nat.mod_eq_of_lt hc]
    --> a : ¬(c = 0 ∨ c = 1 ∧ e = f ∧ e / 6 % 6 ≠ e % 6);  b : ¬e < f
    --> ⊢ P.K (c % 3) (ed f) (ed e) * Mhat P m = P.K c (ed e) (ed f) * Mhat P m
    · rw [Nat.mod_eq_of_lt hc, h.symm]
  have h2 (c e f) : P.K c (mv σ (ed e)) f = (-1) ^ flips c (move g e) * P.K c f (ed (upright (move g e))) := by
    have lt : move g e < 36 := by unfold move pair; /-> ⊢ perm g (e / 6 % 6) % 6 * 6 + perm g (e % 6) % 6 < 36 -/ omega
    rw [← ed_move hσ, h.symm c f]
    --> ⊢ P.K c (ed (move g e)) f = (-1) ^ flips c (move g e) * P.K c (ed (upright (move g e))) f
    generalize move g e = e at lt
    --> lt : e < 36  ⊢ P.K c (ed e) f = (-1) ^ flips c e * P.K c (ed (upright e)) f
    unfold flips upright
    --> ⊢ P.K c (ed e) f = ((-1) ^ if c ≠ 0 ∧ rev e < e then 1 else 0) * P.K c (ed (if rev e < e then rev e else e)) f
    by_cases hc : c = 0
    --> hc : c = 0
    · simp [hc, h.zero]
    --> hc : ¬c = 0
    by_cases he : rev e < e
    --> he : rev e < e
    · have : (ed e).1 ≠ (ed e).2 := mt ix_eq.1 (by unfold rev pair at he; /-> he : e % 6 * 6 + e / 6 % 6 < e  ⊢ ¬e / 6 % 6 = e % 6 -/ omega)
      simp [hc, he, ed_rev, h.anti c _ _ f hc this]
    --> he : ¬rev e < e
    · simp [he]
  rw [keyOf, h1 _ _ _ _ (by omega), (Mhat_godel F h _).2, M_moved h hσ, sgn_eq, flipsOf]
  --> ⊢ val (P.comp σ) t = (-1) ^ (flips (t / 36 / 36 % 3) (move g (t / 36)) + flips (t / 36 / 36 % 3) (move g t)) * (P.K (t / 36 / 36 % 3) (ed (upright (move g (t / 36)))) (ed (upright (move g t))) * M (P.comp σ) (t / 36 / 36 / 3))
  show P.K _ (mv σ _) (mv σ _) * _ = _
  --> ⊢ P.K (t / 36 / 36 % 3) (mv σ (ed (t / 36))) (mv σ (ed t)) * M (P.comp σ) (t / 36 / 36 / 3) = …
  rw [h2, h2]; /-> ⊢ (-1) ^ … * ((-1) ^ flips (t / 36 / 36 % 3) (move g t) * …) * M (P.comp σ) (t / 36 / 36 / 3) = (-1) ^ (flips (t / 36 / 36 % 3) (move g (t / 36)) + flips (t / 36 / 36 % 3) (move g t)) * (P.K (t / 36 / 36 % 3) (ed (upright (move g (t / 36)))) (ed (upright (move g t))) * M (P.comp σ) (t / 36 / 36 / 3)) -/ ring

def avg (P : Pt) (A : Pt → ℝ) : ℝ := ∑ σ ∈ G, A (P.comp σ)

lemma avg_sum {ι : Type} (s : Finset ι) (A : ι → Pt → ℝ) :
    ∑ i ∈ s, avg P (A i) = avg P fun Q => ∑ i ∈ s, A i Q := sum_comm
lemma avg_mul (c : ℝ) (A : Pt → ℝ) : c * avg P A = avg P fun Q => c * A Q := mul_sum ..
lemma avg_congr (h : P.Ok) {A B : Pt → ℝ} (H : ∀ Q : Pt, Q.Ok → A Q = B Q) : avg P A = avg P B :=
  sum_congr rfl fun σ _ => H _ (h.comp σ)

lemma avg_comp (h : P.Ok) {τ} (hτ : τ ∈ G) {A B : Pt → ℝ} {c : ℝ}
    (H : ∀ Q : Pt, Q.Ok → A (Q.comp τ) = c * B Q) : avg P A = c * avg P B := by
  rw [avg_mul, ← avg_congr h H]
  --> ⊢ avg P A = avg P fun Q => A (Q.comp τ)
  symm
  --> ⊢ (avg P fun Q => A (Q.comp τ)) = avg P A
  refine sum_equiv (Equiv.mulRight τ) (fun σ => ?_) fun σ _ => rfl
  --> σ : Equiv.Perm I  ⊢ σ ∈ G ↔ (Equiv.mulRight τ) σ ∈ G
  have T := mem_G.1 hτ
  --> T : Symmetry τ
  simp only [mem_G]
  --> ⊢ Symmetry σ ↔ Symmetry ((Equiv.mulRight τ) σ)
  refine ⟨fun S i j => ⟨(S _ j).1.trans (T i j).1, (S _ _).2.trans (T i j).2⟩, fun S i j => ?_⟩
  --> S : Symmetry ((Equiv.mulRight τ) σ);  i j : I
  --> ⊢ species ↑(σ i) = species ↑i ∧ (↑(σ i) + ↑(σ j)) % 2 = (↑i + ↑j) % 2
  obtain ⟨i, rfl⟩ := τ.surjective i
  --> ⊢ species ↑(σ (τ i)) = species ↑(τ i) ∧ (↑(σ (τ i)) + ↑(σ j)) % 2 = (↑(τ i) + ↑j) % 2
  obtain ⟨j, rfl⟩ := τ.surjective j
  --> ⊢ species ↑(σ (τ i)) = species ↑(τ i) ∧ (↑(σ (τ i)) + ↑(σ (τ j))) % 2 = (↑(τ i) + ↑(τ j)) % 2
  exact ⟨(S i j).1.trans (T i j).1.symm, (S i j).2.trans (T i j).2.symm⟩

/-- The symmetrised value of a term. -/
def Y (P : Pt) (t : ℕ) : ℝ := avg P (val · t)

/-! ### The sums of squares -/

def prodAt (Q : Pt) (c o a v b : ℕ) : ℝ :=
  Q.K c (ed (label o a)) (ed (label v b)) * (M Q (monomial o a) * M Q (monomial v b))

def mixed (Q : Pt) (c l o p v q : ℕ) : ℝ :=
  ∑ a ∈ range (size (shape o)), ∑ b ∈ range (size (shape v)),
    mix (shape o) l p a * mix (shape v) l q b * prodAt Q c o a v b

lemma Y_gram (F : Facts) (h : P.Ok) {o v a b} (ho : o < nOrbit) (hv : v < nOrbit)
    (hc : cone v = cone o) (ha : a < size (shape o)) (hb : b < size (shape v)) :
    Y P (gramTerm o v b) = sgn (Numerics.image (shape o) a (shape v) b) *
      avg P (prodAt · (cone o) o a v (Numerics.image (shape o) a (shape v) b / 2)) := by
  obtain ⟨c3, hs⟩ := F.2.2.1 o ho
  --> c3 : cone o < 3;  hs : shape o < nShape
  obtain ⟨hg, H⟩ := F.2.2.2.1 v hv _ hs a ha
  --> hg : mover (shape o) a < nPerm
  obtain ⟨-, -, hm, hl⟩ := H b hb
  --> hm : godel (moved (mover (shape o) a) (monomial v b)) = godel (monomial v (Numerics.image (shape o) a (shape v) b / 2))
  --> hl : agrees (cone v) (move (mover (shape o) a) (label v b)) (label v (Numerics.image (shape o) a (shape v) b / 2)) (Numerics.image (shape o) a (shape v) b) = 1
  obtain ⟨σ, hG, hσ⟩ := exists_perm F hg
  --> σ : Equiv.Perm I;  hG : σ ∈ G;  hσ : ∀ (i : I), perm (mover (shape o) a) ↑i = ↑(σ i)
  refine avg_comp h hG fun Q hQ => ?_
  --> Q : Pt;  hQ : Q.Ok  ⊢ val (Q.comp σ) (gramTerm o v b) = … * prodAt Q (cone o) o a v …
  generalize Numerics.image (shape o) a (shape v) b = w at hm hl
  --> w : ℕ;  hm : godel (moved (mover (shape o) a) (monomial v b)) = godel (monomial v (w / 2))
  --> hl : agrees (cone v) (move (mover (shape o) a) (label v b)) (label v (w / 2)) w = 1
  --> ⊢ val (Q.comp σ) (gramTerm o v b) = sgn w * prodAt Q (cone o) o a v (w / 2)
  have e1 : M (Q.comp σ) (monomial v b) = M Q (monomial v (w / 2)) := by
    rw [← M_moved hQ hσ, ← (Mhat_godel F hQ _).2, hm, (Mhat_godel F hQ _).2]
  have e2 (e) : Q.K (cone o) e (mv σ (ed (label v b))) = sgn w * Q.K (cone o) e (ed (label v (w / 2))) := by
    rw [← ed_move hσ, sgn]
    --> ⊢ Q.K (cone o) e (ed (move (mover (shape o) a) (label v b))) = (if w % 2 = 0 then 1 else -1) * …
    rw [agrees, hc] at hl
    --> hl : (if if w % 2 = 0 then cone o = 0 ∨ move (mover (shape o) a) (label v b) = label v (w / 2) else cone o ≠ 0 ∧ move (mover (shape o) a) (label v b) = rev (label v (w / 2)) ∧ label v (w / 2) / 6 % 6 ≠ label v (w / 2) % 6 then 1 else 0) = 1
    by_cases hw : w % 2 = 0 <;> simp only [hw, if_true, if_false, ite_eq_left_iff, zero_ne_one, imp_false, not_not] at hl ⊢
    --> hw : w % 2 = 0;  hl : cone o = 0 ∨ move (mover (shape o) a) (label v b) = label v (w / 2)
    --> ⊢ Q.K (cone o) e (ed (move (mover (shape o) a) (label v b))) = 1 * Q.K (cone o) e (ed (label v (w / 2)))
    · rcases hl with hl | hl <;> simp [hl, hQ.zero]
    --> hw : ¬w % 2 = 0
    --> hl : cone o ≠ 0 ∧ move (mover (shape o) a) (label v b) = rev (label v (w / 2)) ∧ label v (w / 2) / 6 % 6 ≠ label v (w / 2) % 6
    --> ⊢ Q.K (cone o) e (ed (move (mover (shape o) a) (label v b))) = -1 * Q.K (cone o) e (ed (label v (w / 2)))
    · rw [hl.2.1, ed_rev, hQ.symm, hQ.anti _ (ed _).1 (ed _).2 _ hl.1 (mt ix_eq.1 hl.2.2), hQ.symm]; /-> ⊢ -Q.K (cone o) e ((ed (label v (w / 2))).1, (ed (label v (w / 2))).2) = … -/ simp
  rw [gramTerm, val_term, M_times (hQ.comp σ), e1, ← M_moved hQ hσ, Nat.mod_eq_of_lt c3]
  --> ⊢ (Q.comp σ).K (cone o) (ed (repLabel o)) (ed (label v b)) * (M Q (moved (mover (shape o) a) (repMonomial o)) * M Q (monomial v (w / 2))) = …
  show Q.K _ (mv σ _) (mv σ _) * _ = _
  --> ⊢ Q.K (cone o) (mv σ (ed (repLabel o))) (mv σ (ed (label v b))) * … = …
  rw [e2, ← ed_move hσ, mul_assoc]; /-> ⊢ sgn w * (Q.K (cone o) (ed (move (mover (shape o) a) (repLabel o))) (ed (label v (w / 2))) * …) = … -/ rfl

lemma sum_gramCoef (F : Facts) (h : P.Ok) {o v} (ho : o < nOrbit) (hv : v ≤ o) (hc : cone v = cone o) :
    ∑ b ∈ range (size (shape v)), gramCoef o v b * Y P (gramTerm o v b) =
      ∑ l ∈ range nIrrep, ∑ p ∈ range (mult (shape o) l), ∑ q ∈ range (mult (shape v) l),
        gram (cone o) l (firstRow o l + p) (firstRow v l + q) * avg P (mixed · (cone o) l o p v q) := by
  simp only [gramCoef, sum_mul]
  --> ⊢ ∑ b ∈ range (size (shape v)), ∑ x ∈ range nIrrep, ∑ x_1 ∈ range (mult (shape o) x), ∑ i ∈ range (mult (shape v) x), gram (cone o) x (firstRow o x + x_1) (firstRow v x + i) * overlap (linkOf (shape o) (shape v) x x_1 i) b * Y P (gramTerm o v b) = …
  rw [sum_comm]; refine sum_congr rfl fun l hl => ?_
  --> l : ℕ;  hl : l ∈ range nIrrep
  --> ⊢ ∑ x ∈ range (size (shape v)), ∑ x_1 ∈ range (mult (shape o) l), ∑ i ∈ range (mult (shape v) l), gram (cone o) l (firstRow o l + x_1) (firstRow v l + i) * overlap (linkOf (shape o) (shape v) l x_1 i) x * Y P (gramTerm o v x) = …
  rw [sum_comm]; refine sum_congr rfl fun p hp => ?_
  --> p : ℕ;  hp : p ∈ range (mult (shape o) l)
  --> ⊢ ∑ x ∈ range (size (shape v)), ∑ i ∈ range (mult (shape v) l), gram (cone o) l (firstRow o l + p) (firstRow v l + i) * overlap (linkOf (shape o) (shape v) l p i) x * Y P (gramTerm o v x) = …
  rw [sum_comm]; refine sum_congr rfl fun q hq => ?_
  --> q : ℕ;  hq : q ∈ range (mult (shape v) l)
  --> ⊢ ∑ x ∈ range (size (shape v)), … * overlap (linkOf (shape o) (shape v) l p q) x * Y P (gramTerm o v x) = gram (cone o) l (firstRow o l + p) (firstRow v l + q) * …
  obtain ⟨l0, l1, l2, l3, l4⟩ := (F.2.2.2.2.1 o ho v (by omega)).resolve_left (not_not.2 hc)
    l (mem_range.1 hl) p (mem_range.1 hp) q (mem_range.1 hq)
  --> l0 : link (linkOf (shape o) (shape v) l p q) 0 = shape o
  --> l1 : link (linkOf (shape o) (shape v) l p q) 1 = shape v
  --> l2 : link (linkOf (shape o) (shape v) l p q) 2 = l
  --> l3 : link (linkOf (shape o) (shape v) l p q) 3 = p
  --> l4 : link (linkOf (shape o) (shape v) l p q) 4 = q
  simp only [mul_assoc, ← mul_sum]; congr 1
  --> ⊢ ∑ i ∈ range (size (shape v)), overlap (linkOf (shape o) (shape v) l p q) i * Y P (gramTerm o v i) = …
  rw [sum_congr rfl fun b hb => by rw [overlap, l0, l1, l2, l3, l4, if_pos (mem_range.1 hb), sum_mul]]
  --> ⊢ ∑ b ∈ range (size (shape v)), ∑ i ∈ range (size (shape o)), mix (shape o) l p i * mix (shape v) l q (Numerics.image (shape o) i (shape v) b / 2) * sgn (Numerics.image (shape o) i (shape v) b) * Y P (gramTerm o v b) = …
  simp only [mixed, ← avg_sum, ← avg_mul]
  --> ⊢ … = ∑ x ∈ range (size (shape o)), ∑ x_1 ∈ range (size (shape v)), mix (shape o) l p x * mix (shape v) l q x_1 * avg P fun Q => prodAt Q (cone o) o x v x_1
  rw [sum_comm]; refine sum_congr rfl fun a ha => ?_
  --> a : ℕ;  ha : a ∈ range (size (shape o))
  --> ⊢ ∑ x ∈ range (size (shape v)), mix (shape o) l p a * mix (shape v) l q (Numerics.image (shape o) a (shape v) x / 2) * sgn (Numerics.image (shape o) a (shape v) x) * Y P (gramTerm o v x) = ∑ x ∈ range (size (shape v)), mix (shape o) l p a * mix (shape v) l q x * avg P fun Q => prodAt Q (cone o) o a v x
  have H := (F.2.2.2.1 v (by omega) _ (F.2.2.1 o ho).2 a (mem_range.1 ha)).2
  refine Eq.trans (sum_congr rfl fun b hb => ?_)
    (sum_of_injOn (π := fun b => Numerics.image (shape o) a (shape v) b / 2) (fun b hb => (H b hb).1)
      (fun b hb c hc e => by rw [← (H b hb).2.1, e, (H c hc).2.1]) _)
  --> b : ℕ;  hb : b ∈ range (size (shape v))
  --> ⊢ mix (shape o) l p a * mix (shape v) l q (Numerics.image (shape o) a (shape v) b / 2) * sgn (Numerics.image (shape o) a (shape v) b) * Y P (gramTerm o v b) = mix (shape o) l p a * mix (shape v) l q (Numerics.image (shape o) a (shape v) b / 2) * avg P fun Q => prodAt Q (cone o) o a v (Numerics.image (shape o) a (shape v) b / 2)
  rw [Y_gram F h ho (by omega) hc (mem_range.1 ha) (mem_range.1 hb), sgn]
  --> ⊢ (… * if … % 2 = 0 then 1 else -1) * ((if … % 2 = 0 then 1 else -1) * avg P fun x => prodAt x (cone o) o a v (Numerics.image (shape o) a (shape v) b / 2)) = mix (shape o) l p a * mix (shape v) l q (Numerics.image (shape o) a (shape v) b / 2) * avg P fun Q => prodAt Q (cone o) o a v (Numerics.image (shape o) a (shape v) b / 2)
  split_ifs <;> ring

def own (c : ℕ) : Finset ℕ := (range nOrbit).filter fun o => cone o = c

lemma block_nonneg (F : Facts) (h : P.Ok) {c l} (hc : c < 3) (hl : l < nIrrep) :
    0 ≤ ∑ o ∈ own c, ∑ v ∈ own c, (if v ≤ o then 1 else 0) *
      ∑ p ∈ range (mult (shape o) l), ∑ q ∈ range (mult (shape v) l),
        gram c l (firstRow o l + p) (firstRow v l + q) * mixed P c l o p v q := by
  obtain ⟨n, φ, H⟩ := h.pos c
  --> n : ℕ;  φ : Fin n → Ed → ℝ;  H : ∀ (e f : Ed), P.K c e f = ∑ m, φ m e * φ m f
  let x (m o p) : ℝ := ∑ a ∈ range (size (shape o)), mix (shape o) l p a * φ m (ed (label o a)) * M P (monomial o a)
  have hx (o p v q) : mixed P c l o p v q = ∑ m, x m o p * x m v q := by
    simp only [x, sum_mul_sum]
    --> ⊢ mixed P c l o p v q = ∑ x, ∑ i ∈ range (size (shape o)), ∑ j ∈ range (size (shape v)), mix (shape o) l p i * φ x (ed (label o i)) * M P (monomial o i) * (mix (shape v) l q j * φ x (ed (label v j)) * M P (monomial v j))
    rw [sum_comm]; refine sum_congr rfl fun a _ => ?_
    --> a : ℕ;  x✝ : a ∈ range (size (shape o))
    --> ⊢ ∑ b ∈ range (size (shape v)), mix (shape o) l p a * mix (shape v) l q b * prodAt P c o a v b = ∑ x, ∑ j ∈ range (size (shape v)), mix (shape o) l p a * φ x (ed (label o a)) * M P (monomial o a) * …
    rw [sum_comm]; refine sum_congr rfl fun b _ => ?_
    --> b : ℕ;  x✝ : b ∈ range (size (shape v))
    --> ⊢ … = ∑ x, … * (mix (shape v) l q b * φ x (ed (label v b)) * M P (monomial v b))
    rw [prodAt, H, sum_mul, mul_sum]; /-> ⊢ ∑ i, … * (φ i (ed (label o a)) * φ i (ed (label v b)) * (M P (monomial o a) * M P (monomial v b))) = … -/ exact sum_congr rfl fun m _ => by ring
  have row {o p} (ho : o ∈ own c) (hp : p ∈ range (mult (shape o) l)) :
      firstRow o l + p < rows c l ∧ rowOrbit c l (firstRow o l + p) = o := by
    obtain ⟨a, rfl⟩ := mem_filter.1 ho
    --> a : o ∈ range nOrbit;  hc : cone o < 3;  H : ∀ (e f : Ed), P.K (cone o) e f = ∑ m, φ m e * φ m f
    --> hx : ∀ (o_1 p v q : ℕ), mixed P (cone o) l o_1 p v q = ∑ m, x m o_1 p * x m v q
    --> ho : o ∈ own (cone o)
    --> ⊢ firstRow o l + p < rows (cone o) l ∧ rowOrbit (cone o) l (firstRow o l + p) = o
    exact F.2.2.2.2.2.1 o (mem_range.1 a) l hl p (mem_range.1 hp)
  have := sum_nonneg fun m (_ : m ∈ univ) => psd_pull (F.2.2.2.2.2.2.2.2.2.2.2.1 l hl c hc)
    ((own c).sigma fun o => range (mult (shape o) l)) (fun a => firstRow a.1 l + a.2) (fun a => x m a.1 a.2)
    fun a ha => (row (mem_sigma.1 ha).1 (mem_sigma.1 ha).2).1
  --> this : 0 ≤ ∑ i, ∑ a ∈ (own c).sigma fun o => range (mult (shape o) l), ∑ b ∈ (own c).sigma fun o => range (mult (shape o) l), (x i a.fst a.snd * if rowOrbit c l (firstRow b.fst l + b.snd) ≤ rowOrbit c l (firstRow a.fst l + a.snd) then gram c l (firstRow a.fst l + a.snd) (firstRow b.fst l + b.snd) else 0) * x i b.fst b.snd
  refine this.trans_eq ?_
  --> ⊢ ∑ i, ∑ a ∈ (own c).sigma fun o => range (mult (shape o) l), ∑ b ∈ (own c).sigma fun o => range (mult (shape o) l), (x i a.fst a.snd * if rowOrbit c l (firstRow b.fst l + b.snd) ≤ rowOrbit c l (firstRow a.fst l + a.snd) then gram c l (firstRow a.fst l + a.snd) (firstRow b.fst l + b.snd) else 0) * x i b.fst b.snd = …
  simp only [sum_sigma]
  --> ⊢ ∑ x_1, ∑ x_2 ∈ own c, ∑ x_3 ∈ range (mult (shape x_2) l), ∑ x_4 ∈ own c, ∑ x_5 ∈ range (mult (shape x_4) l), (x x_1 x_2 x_3 * if rowOrbit c l (firstRow x_4 l + x_5) ≤ rowOrbit c l (firstRow x_2 l + x_3) then gram c l (firstRow x_2 l + x_3) (firstRow x_4 l + x_5) else 0) * x x_1 x_4 x_5 = …
  rw [sum_comm]; refine sum_congr rfl fun o ho => ?_
  --> o : ℕ;  ho : o ∈ own c
  --> ⊢ ∑ x_1, ∑ x_2 ∈ range (mult (shape o) l), ∑ x_3 ∈ own c, ∑ x_4 ∈ range (mult (shape x_3) l), (x x_1 o x_2 * if rowOrbit c l (firstRow x_3 l + x_4) ≤ rowOrbit c l (firstRow o l + x_2) then gram c l (firstRow o l + x_2) (firstRow x_3 l + x_4) else 0) * x x_1 x_3 x_4 = …
  simp only [hx]
  --> ⊢ … = ∑ x_1 ∈ own c, (if x_1 ≤ o then 1 else 0) * ∑ x_2 ∈ range (mult (shape o) l), ∑ x_3 ∈ range (mult (shape x_1) l), gram c l (firstRow o l + x_2) (firstRow x_1 l + x_3) * ∑ m, x m o x_2 * x m x_1 x_3
  clear_value x
  simp only [mul_sum]
  --> ⊢ … = ∑ x_1 ∈ own c, ∑ x_2 ∈ range (mult (shape o) l), ∑ x_3 ∈ range (mult (shape x_1) l), ∑ i, (if x_1 ≤ o then 1 else 0) * (… * (x i o x_2 * x i x_1 x_3))
  rw [sum_comm, sum_comm (s := own c)]; refine sum_congr rfl fun p hp => ?_
  --> p : ℕ;  hp : p ∈ range (mult (shape o) l)
  --> ⊢ ∑ x_1, ∑ x_2 ∈ own c, ∑ x_3 ∈ range (mult (shape x_2) l), (x x_1 o p * if rowOrbit c l (firstRow x_2 l + x_3) ≤ rowOrbit c l (firstRow o l + p) then gram c l (firstRow o l + p) (firstRow x_2 l + x_3) else 0) * x x_1 x_2 x_3 = ∑ x_1 ∈ own c, ∑ x_2 ∈ range (mult (shape x_1) l), ∑ i, (if x_1 ≤ o then 1 else 0) * (gram c l (firstRow o l + p) (firstRow x_1 l + x_2) * (x i o p * x i x_1 x_2))
  rw [sum_comm]; refine sum_congr rfl fun v hv => ?_
  --> v : ℕ;  hv : v ∈ own c
  --> ⊢ ∑ x_1, ∑ x_2 ∈ range (mult (shape v) l), (x x_1 o p * if rowOrbit c l (firstRow v l + x_2) ≤ rowOrbit c l (firstRow o l + p) then gram c l (firstRow o l + p) (firstRow v l + x_2) else 0) * x x_1 v x_2 = ∑ x_1 ∈ range (mult (shape v) l), ∑ i, (if v ≤ o then 1 else 0) * (gram c l (firstRow o l + p) (firstRow v l + x_1) * (x i o p * x i v x_1))
  rw [sum_comm]; refine sum_congr rfl fun q hq => sum_congr rfl fun m _ => ?_
  --> q : ℕ;  hq : q ∈ range (mult (shape v) l);  m : Fin n;  x✝ : m ∈ univ
  --> ⊢ (x m o p * if rowOrbit c l (firstRow v l + q) ≤ rowOrbit c l (firstRow o l + p) then gram c l (firstRow o l + p) (firstRow v l + q) else 0) * x m v q = (if v ≤ o then 1 else 0) * (gram c l (firstRow o l + p) (firstRow v l + q) * (x m o p * x m v q))
  rw [(row ho hp).2, (row hv hq).2]
  --> ⊢ (x m o p * if v ≤ o then … else 0) * x m v q = …
  split_ifs <;> ring

def groupSum (P : Pt) (r : ℕ) : ℝ := ∑ n ∈ range (count r), groupCoef r n * Y P (groupTerm r n)

lemma gram_nonneg (F : Facts) (h : P.Ok) : 0 ≤ ∑ r ∈ range nA, groupSum P r := by
  have : ∑ r ∈ range nA, groupSum P r = ∑ o ∈ range nOrbit, ∑ v ∈ range nOrbit,
      ∑ b ∈ range (if v ≤ o ∧ cone v = cone o then size (shape v) else 0), gramCoef o v b * Y P (gramTerm o v b) := by
    rw [← sum_rectangle]
    --> ⊢ ∑ r ∈ range nA, groupSum P r = ∑ r ∈ range (nOrbit * nOrbit), ∑ b ∈ range (if r % nOrbit ≤ r / nOrbit ∧ cone (r % nOrbit) = cone (r / nOrbit) then size (shape (r % nOrbit)) else 0), gramCoef (r / nOrbit) (r % nOrbit) b * Y P (gramTerm (r / nOrbit) (r % nOrbit) b)
    refine sum_congr rfl fun r hr => ?_
    --> r : ℕ;  hr : r ∈ range (nOrbit * nOrbit)  ⊢ groupSum P r = …
    have : r < nA := mem_range.1 hr
    simp only [groupSum, count, groupCoef, groupTerm, if_pos this]
  rw [this, ← sum_fiberwise_of_maps_to (g := cone) (t := range 3)
    fun o ho => mem_range.2 (F.2.2.1 o (mem_range.1 ho)).1]
  --> ⊢ 0 ≤ ∑ j ∈ range 3, ∑ i ∈ range nOrbit with cone i = j, ∑ v ∈ range nOrbit, ∑ b ∈ range (if v ≤ i ∧ cone v = cone i then size (shape v) else 0), gramCoef i v b * Y P (gramTerm i v b)
  refine sum_nonneg fun c hc => ?_
  --> c : ℕ;  hc : c ∈ range 3  ⊢ 0 ≤ ∑ i ∈ range nOrbit with cone i = c, …
  have pos : 0 ≤ ∑ l ∈ range nIrrep, avg P fun Q => ∑ o ∈ own c, ∑ v ∈ own c, (if v ≤ o then 1 else 0) *
      ∑ p ∈ range (mult (shape o) l), ∑ q ∈ range (mult (shape v) l),
        gram c l (firstRow o l + p) (firstRow v l + q) * mixed Q c l o p v q :=
    sum_nonneg fun l hl => sum_nonneg fun σ _ => block_nonneg F (h.comp σ) (mem_range.1 hc) (mem_range.1 hl)
  refine pos.trans_eq ?_
  --> ⊢ (∑ l ∈ range nIrrep, avg P fun Q => ∑ o ∈ own c, ∑ v ∈ own c, (if v ≤ o then 1 else 0) * ∑ p ∈ range (mult (shape o) l), ∑ q ∈ range (mult (shape v) l), gram c l (firstRow o l + p) (firstRow v l + q) * mixed Q c l o p v q) = …
  simp only [← avg_sum, ← avg_mul]
  --> ⊢ (∑ x ∈ range nIrrep, ∑ x_1 ∈ own c, ∑ x_2 ∈ own c, (if x_2 ≤ x_1 then 1 else 0) * ∑ x_3 ∈ range (mult (shape x_1) x), ∑ x_4 ∈ range (mult (shape x_2) x), gram c x (firstRow x_1 x + x_3) (firstRow x_2 x + x_4) * avg P fun Q => mixed Q c x x_1 x_3 x_2 x_4) = …
  rw [sum_comm]; refine sum_congr rfl fun o ho => ?_
  --> o : ℕ;  ho : o ∈ {i ∈ range nOrbit | cone i = c}
  --> ⊢ (∑ x ∈ range nIrrep, ∑ x_1 ∈ own c, (if x_1 ≤ o then 1 else 0) * ∑ x_2 ∈ range (mult (shape o) x), ∑ x_3 ∈ range (mult (shape x_1) x), gram c x (firstRow o x + x_2) (firstRow x_1 x + x_3) * avg P fun Q => mixed Q c x o x_2 x_1 x_3) = ∑ v ∈ range nOrbit, ∑ b ∈ range (if v ≤ o ∧ cone v = cone o then size (shape v) else 0), gramCoef o v b * Y P (gramTerm o v b)
  obtain ⟨ho', rfl⟩ := mem_filter.1 ho
  --> ho' : o ∈ range nOrbit;  hc : cone o ∈ range 3
  --> pos : 0 ≤ ∑ l ∈ range nIrrep, avg P fun Q => ∑ o_1 ∈ own (cone o), ∑ v ∈ own (cone o), (if v ≤ o_1 then 1 else 0) * ∑ p ∈ range (mult (shape o_1) l), ∑ q ∈ range (mult (shape v) l), gram (cone o) l (firstRow o_1 l + p) (firstRow v l + q) * mixed Q (cone o) l o_1 p v q
  --> ho : o ∈ {i ∈ range nOrbit | cone i = cone o}
  --> ⊢ (∑ x ∈ range nIrrep, ∑ x_1 ∈ own (cone o), (if x_1 ≤ o then 1 else 0) * ∑ x_2 ∈ range (mult (shape o) x), ∑ x_3 ∈ range (mult (shape x_1) x), gram (cone o) x (firstRow o x + x_2) (firstRow x_1 x + x_3) * avg P fun Q => mixed Q (cone o) x o x_2 x_1 x_3) = …
  rw [sum_comm, own, sum_filter]; refine sum_congr rfl fun v hv => ?_
  --> v : ℕ;  hv : v ∈ range nOrbit
  --> ⊢ (if cone v = cone o then ∑ x ∈ range nIrrep, (if v ≤ o then 1 else 0) * ∑ x_1 ∈ range (mult (shape o) x), ∑ x_2 ∈ range (mult (shape v) x), gram (cone o) x (firstRow o x + x_1) (firstRow v x + x_2) * avg P fun Q => mixed Q (cone o) x o x_1 v x_2 else 0) = …
  by_cases a : cone v = cone o
  --> a : cone v = cone o
  · by_cases b : v ≤ o
    --> b : v ≤ o
    · simp only [a, b, and_self, if_true, one_mul]
      --> ⊢ (∑ x ∈ range nIrrep, …) = ∑ x ∈ range (size (shape v)), gramCoef o v x * Y P (gramTerm o v x)
      exact (sum_gramCoef F h (mem_range.1 ho') b a).symm
    --> b : ¬v ≤ o
    · simp [b]
  --> a : ¬cone v = cone o
  · simp [a]

/-! ### The relations and the form -/

lemma sum_grad (h : P.Ok) (i f m) :
    ∑ n ∈ range (degree m * 3), gradCoef m i n * val P (gradTerm m f n) = P.grad (ix i) (ed f) (ls m) := by
  have d0 (m) : digit m 0 = m := by rw [digit]; /-> ⊢ (if 0 = 0 then m else digit (m / 36) (0 - 1)) = m -/ rfl
  have r0 (m) : drop m 0 = m / 36 := by rw [drop]; /-> ⊢ (if 0 = 0 then m / 36 else push (drop (m / 36) (0 - 1)) m) = m / 36 -/ rfl
  have d1 (m a) : digit m (a + 1) = digit (m / 36) a := by rw [digit]; /-> ⊢ (if a + 1 = 0 then m else digit (m / 36) (a + 1 - 1)) = digit (m / 36) a -/ rfl
  have r1 (m a) : drop m (a + 1) = push (drop (m / 36) a) m := by rw [drop]; /-> ⊢ (if a + 1 = 0 then m / 36 else push (drop (m / 36) (a + 1 - 1)) m) = push (drop (m / 36) a) m -/ rfl
  induction m using digits_induction with
  --> ⊢ ∑ n ∈ range (degree 0 * 3), gradCoef 0 i n * val P (gradTerm 0 f n) = P.grad (ix i) (ed f) (ls 0)
  | zero => rw [degree, ls]; /-> ⊢ ∑ n ∈ range ((if 0 = 0 then 0 else degree (0 / 36) + 1) * 3), … = P.grad (ix i) (ed f) (if 0 = 0 then [] else ed 0 :: ls (0 / 36)) -/ simp [Pt.grad]
  | step m hm ih =>
    --> hm : m ≠ 0
    --> ih : ∑ n ∈ range (degree (m / 36) * 3), gradCoef (m / 36) i n * val P (gradTerm (m / 36) f n) = P.grad (ix i) (ed f) (ls (m / 36))
    rw [degree, ls, if_neg hm, if_neg hm, Pt.grad, ← ih, add_mul, add_comm _ (1 * 3), sum_range_add, mul_sum]
    --> ⊢ ∑ x ∈ range (1 * 3), gradCoef m i x * val P (gradTerm m f x) + ∑ x ∈ range (degree (m / 36) * 3), gradCoef m i (1 * 3 + x) * val P (gradTerm m f (1 * 3 + x)) = -dir (ix i) (ed m) / 2 * (1 + P.z (ed m)) ^ 2 * P.K 1 (ed m) (ed f) * P.Z (ls (m / 36)) + ∑ i_1 ∈ range (degree (m / 36) * 3), P.z (ed m) * (gradCoef (m / 36) i i_1 * val P (gradTerm (m / 36) f i_1))
    congr 1
    --> ⊢ ∑ x ∈ range (1 * 3), gradCoef m i x * val P (gradTerm m f x) = -dir (ix i) (ed m) / 2 * (1 + P.z (ed m)) ^ 2 * P.K 1 (ed m) (ed f) * P.Z (ls (m / 36))
    · simp [sum_range_succ, gradCoef, gradTerm, val_term, M_push h, side_eq, d0, r0]; unfold M; /-> ⊢ -dir (ix i) (ed m) / 2 * (P.K 1 (ed m) (ed f) * P.Z (ls (m / 36))) + -(dir (ix i) (ed m) * (P.K 1 (ed m) (ed f) * (P.z (ed m) * P.Z (ls (m / 36))))) + -dir (ix i) (ed m) / 2 * (P.K 1 (ed m) (ed f) * (P.z (ed m) * (P.z (ed m) * P.Z (ls (m / 36))))) = … -/ ring
    --> ⊢ ∑ x ∈ range (degree (m / 36) * 3), gradCoef m i (1 * 3 + x) * val P (gradTerm m f (1 * 3 + x)) = ∑ i_1 ∈ range (degree (m / 36) * 3), P.z (ed m) * (gradCoef (m / 36) i i_1 * val P (gradTerm (m / 36) f i_1))
    · refine sum_congr rfl fun n _ => ?_
      --> n : ℕ;  x✝ : n ∈ range (degree (m / 36) * 3)
      --> ⊢ gradCoef m i (1 * 3 + n) * val P (gradTerm m f (1 * 3 + n)) = P.z (ed m) * (gradCoef (m / 36) i n * val P (gradTerm (m / 36) f n))
      simp only [gradCoef, gradTerm, show (1 * 3 + n) / 3 = n / 3 + 1 by omega,
        show (1 * 3 + n) % 3 = n % 3 by omega, d1, r1, val_term]
      split_ifs <;> simp only [M_push h] <;> ring

def ibpWeight (r : ℕ) : ℝ := if relKind r = 1 ∨ relKind r = 2 ∨ relKind r = 3 then 0 else relWeight r

def ibpAt (Q : Pt) (r : ℕ) : ℝ :=
  Q.ibp (ix (relAt 0 r)) (ix (relAt 1 r), ix (relAt 2 r)) (ls (relMonomial r))

lemma rel_sum (F : Facts) (h : P.Ok) {r} (hr : r < nRel) :
    groupSum P (nA + r) = -(ibpWeight r * avg P (ibpAt · r)) := by
  have a : ¬nA + r < nA := by omega
  have b : nA + r < nB := by unfold nB; /-> ⊢ nA + r < nA + nRel -/ omega
  simp only [groupSum, count, groupCoef, groupTerm, if_neg a, if_pos b, Nat.add_sub_cancel_left, Y]
  --> ⊢ (∑ x ∈ range (relCount (relKind r) (relMonomial r)), -relWeight r * relCoef (relKind r) (relMonomial r) (relAt 0 r) (relAt 1 r) (relAt 2 r) x * avg P fun x_1 => val x_1 (relTerm (relKind r) (relMonomial r) (relAt 0 r) (relAt 1 r) (relAt 2 r) x)) = …
  rw [← neg_mul]
  --> ⊢ … = -ibpWeight r * avg P fun x => ibpAt x r
  simp only [avg_mul, avg_sum]
  --> ⊢ (avg P fun Q => ∑ i ∈ …, -relWeight r * relCoef (relKind r) (relMonomial r) (relAt 0 r) (relAt 1 r) (relAt 2 r) i * val Q (relTerm (relKind r) (relMonomial r) (relAt 0 r) (relAt 1 r) (relAt 2 r) i)) = avg P fun Q => -ibpWeight r * ibpAt Q r
  refine avg_congr h fun Q hQ => ?_
  --> Q : Pt;  hQ : Q.Ok  ⊢ … = -ibpWeight r * ibpAt Q r
  obtain ⟨jk, H⟩ := F.2.2.2.2.2.2.1 r hr
  --> jk : relAt 1 r % 6 ≠ relAt 2 r % 6
  --> H : relKind r ≠ 2 ∧ relKind r ≠ 3 ∨ relAt 0 r % 6 ≠ relAt 1 r % 6 ∧ relAt 0 r % 6 ≠ relAt 2 r % 6
  simp only [mul_assoc, ← mul_sum, ibpWeight, ibpAt]
  --> ⊢ -relWeight r * ∑ i ∈ …, … * … = (-if relKind r = 1 ∨ relKind r = 2 ∨ relKind r = 3 then 0 else relWeight r) * Q.ibp (ix (relAt 0 r)) (ix (relAt 1 r), ix (relAt 2 r)) (ls (relMonomial r))
  generalize relKind r = kind, relMonomial r = m, relAt 0 r = i, relAt 1 r = j, relAt 2 r = k at *
  --> kind m i j k : ℕ;  jk : j % 6 ≠ k % 6;  H : kind ≠ 2 ∧ kind ≠ 3 ∨ i % 6 ≠ j % 6 ∧ i % 6 ≠ k % 6
  --> ⊢ -relWeight r * ∑ i_1 ∈ range (relCount kind m), relCoef kind m i j k i_1 * val Q (relTerm kind m i j k i_1) = (-if kind = 1 ∨ kind = 2 ∨ kind = 3 then 0 else relWeight r) * Q.ibp (ix i) (ix j, ix k) (ls m)
  have jk := mt ix_eq.1 jk
  --> jk : ¬ix j = ix k
  split_ifs with hk
  --> hk : kind = 1 ∨ kind = 2 ∨ kind = 3  ⊢ … = -0 * Q.ibp (ix i) (ix j, ix k) (ls m)
  · rw [neg_zero, zero_mul]
    --> ⊢ -relWeight r * ∑ i_1 ∈ range (relCount kind m), relCoef kind m i j k i_1 * val Q (relTerm kind m i j k i_1) = 0
    apply mul_eq_zero_of_right
    --> ⊢ ∑ i_1 ∈ range (relCount kind m), relCoef kind m i j k i_1 * val Q (relTerm kind m i j k i_1) = 0
    rcases hk with rfl | rfl | rfl <;>
      simp [relCount, relCoef, relTerm, sum_range_succ, val_term, M_push hQ, ed_pair, sgn, hQ.zero]
    --> H : 1 ≠ 2 ∧ 1 ≠ 3 ∨ i % 6 ≠ j % 6 ∧ i % 6 ≠ k % 6
    --> ⊢ Q.K 2 (ix j, ix k) (ix j, ix k) * M Q m + -(Q.K 2 (ix j, ix k) (ix j, ix k) * (Q.z (ix j, ix k) * M Q m)) + -(Q.one * M Q m) + -(Q.one * (Q.z (ix j, ix k) * M Q m)) = 0
    · linear_combination M Q m * hQ.r1 _ _ jk
    --> H : 2 ≠ 2 ∧ 2 ≠ 3 ∨ i % 6 ≠ j % 6 ∧ i % 6 ≠ k % 6  ⊢ (long)
    · have H := H.resolve_left (by simp)
      --> H : i % 6 ≠ j % 6 ∧ i % 6 ≠ k % 6  ⊢ (long)
      linear_combination M Q m * hQ.r2 _ _ _ (mt ix_eq.1 H.1) (mt ix_eq.1 H.2) jk
    --> H : 3 ≠ 2 ∧ 3 ≠ 3 ∨ i % 6 ≠ j % 6 ∧ i % 6 ≠ k % 6  ⊢ (long)
    · have H := H.resolve_left (by simp)
      --> H : i % 6 ≠ j % 6 ∧ i % 6 ≠ k % 6  ⊢ (long)
      linear_combination M Q m * hQ.r3 _ _ _ (mt ix_eq.1 H.1) (mt ix_eq.1 H.2) jk
  --> hk : ¬(kind = 1 ∨ kind = 2 ∨ kind = 3)  ⊢ … = -relWeight r * Q.ibp (ix i) (ix j, ix k) (ls m)
  · simp only [not_or] at hk
    --> hk : ¬kind = 1 ∧ ¬kind = 2 ∧ ¬kind = 3
    congr 1
    --> ⊢ … = Q.ibp (ix i) (ix j, ix k) (ls m)
    have n1 (n : ℕ) : 2 + n ≠ 1 := by omega
    simp only [relCount, relCoef, relTerm, hk, if_false]
    --> ⊢ ∑ x ∈ range (2 + degree m * 3), (if x = 0 then 2 else if x = 1 then 2 * side i (pair j k) else gradCoef m i (x - 2)) * val Q (if x = 0 then term m 1 (pair i i) (pair j k) else if x = 1 then term m 2 (pair j k) (pair j k) else gradTerm m (pair j k) (x - 2)) = Q.ibp (ix i) (ix j, ix k) (ls m)
    rw [sum_range_add]
    --> ⊢ ∑ x ∈ range 2, … + ∑ x ∈ range (degree m * 3), (if 2 + x = 0 then 2 else if 2 + x = 1 then 2 * side i (pair j k) else gradCoef m i (2 + x - 2)) * val Q (if 2 + x = 0 then term m 1 (pair i i) (pair j k) else if 2 + x = 1 then term m 2 (pair j k) (pair j k) else gradTerm m (pair j k) (2 + x - 2)) = Q.ibp (ix i) (ix j, ix k) (ls m)
    simp [sum_range_succ, n1, sum_grad hQ, val_term, ed_pair, side_eq, Pt.ibp]; unfold M; /-> ⊢ 2 * (Q.K 1 (ix i, ix i) (ix j, ix k) * Q.Z (ls m)) + 2 * dir (ix i) (ix j, ix k) * (Q.K 2 (ix j, ix k) (ix j, ix k) * Q.Z (ls m)) = (2 * Q.K 1 (ix i, ix i) (ix j, ix k) + 2 * dir (ix i) (ix j, ix k) * Q.K 2 (ix j, ix k) (ix j, ix k)) * Q.Z (ls m) -/ ring

def kinAt (i : I) : ℝ := kin i
def potAt (i j : I) : ℝ := pot i j
def driftAt (i j : I) : ℕ → ℝ := driftOf i j
def formAt (Q : Pt) (k : ℕ) : ℝ := Q.form driftAt kinAt potAt energy (ls (weightMonomial k))

lemma sum_join (a b : ℕ) (c c' : ℕ → ℝ) (t t' : ℕ → ℕ) :
    ∑ n ∈ range (a + b), (if n < a then c n else c' (n - a)) * val P (if n < a then t n else t' (n - a)) =
      ∑ n ∈ range a, c n * val P (t n) + ∑ n ∈ range b, c' n * val P (t' n) := by
  rw [sum_range_add]
  --> ⊢ ∑ x ∈ range a, (if x < a then c x else c' (x - a)) * val P (if x < a then t x else t' (x - a)) + ∑ x ∈ range b, (if a + x < a then c (a + x) else c' (a + x - a)) * val P (if a + x < a then t (a + x) else t' (a + x - a)) = …
  exact congrArg₂ _ (sum_congr rfl fun n hn => by simp [mem_range.1 hn]) (by simp)

lemma kin_sum (h : P.Ok) (m) (i : I) :
    ∑ n ∈ range (kinCount m), kinCoef m i n * val P (kinTerm m i n) = P.motion driftAt i (ls m) := by
  let w (a : ℕ) : ℝ := P.z (i, ix (a / 3)) ^ (a % 3)
  have hl (m a) : M P (lift m i a) = w a * M P m := by
    simp only [lift, w]; split_ifs with u v
    --> u : a % 3 = 0 ∨ a / 3 = ↑i  ⊢ M P m = P.z (i, ix (a / 3)) ^ (a % 3) * M P m
    · rcases u with u | u <;> simp [u, ix_val, h.z_diag]
    --> u : ¬(a % 3 = 0 ∨ a / 3 = ↑i);  v : a % 3 = 1
    --> ⊢ M P (push m (pair (↑i) (a / 3))) = P.z (i, ix (a / 3)) ^ (a % 3) * M P m
    · simp [v, M_push h, ed_pair, ix_val]
    --> u : ¬(a % 3 = 0 ∨ a / 3 = ↑i);  v : ¬a % 3 = 1
    --> ⊢ M P (push (push m (pair (↑i) (a / 3))) (pair (↑i) (a / 3))) = P.z (i, ix (a / 3)) ^ (a % 3) * M P m
    · have : a % 3 = 2 := by omega
      rw [this, M_push h, M_push h, ed_pair, ix_val]; /-> ⊢ P.z (i, ix (a / 3)) * (P.z (i, ix (a / 3)) * M P m) = P.z (i, ix (a / 3)) ^ 2 * M P m -/ ring
  have ht (t a) : val P (liftTerm t i a) = w a * val P t := by rw [liftTerm, val_term, hl, val]; /-> ⊢ P.K (t / 36 / 36 % 3) (ed (t / 36)) (ed t) * (w a * M P (t / 36 / 36 / 3)) = w a * (P.K (t / 36 / 36 % 3) (ed (t / 36)) (ed t) * M P (t / 36 / 36 / 3)) -/ ring
  have hw (A : I → ℝ) : ∑ j, P.coef driftAt i j * A j = ∑ a ∈ range 18, drift i a * w a * A (ix (a / 3)) := by
    refine Eq.trans ?_ (sum_rectangle 6 3 fun j b => driftOf i j b * P.z (i, ix j) ^ b * A (ix j)).symm
    --> ⊢ ∑ j, P.coef driftAt i j * A j = ∑ a ∈ range 6, ∑ b ∈ range 3, driftOf (↑i) a b * P.z (i, ix a) ^ b * A (ix a)
    rw [sum_range]
    --> ⊢ ∑ j, P.coef driftAt i j * A j = ∑ i_1, ∑ b ∈ range 3, driftOf (↑i) (↑i_1) b * P.z (i, ix ↑i_1) ^ b * A (ix ↑i_1)
    exact sum_congr rfl fun j _ => by simp only [ix_val, Pt.coef, driftAt, sum_mul]
  clear_value w
  have grad (j) := sum_grad h i (pair i j) m
  --> grad : ∀ (j : ℕ), ∑ n ∈ range (degree m * 3), gradCoef m (↑i) n * val P (gradTerm m (pair (↑i) j) n) = P.grad (ix ↑i) (ed (pair (↑i) j)) (ls m)
  simp only [ed_pair, ix_val] at grad
  --> grad : ∀ (j : ℕ), … = P.grad i (i, ix j) (ls m)
  have e3 := sum_join (P := P) (degree m * 3) (degree m * 3 * 18) (gradCoef m i)
    (fun r => gradCoef m i (r / 18) * drift i (r % 18)) (gradTerm m (pair i i)) fun r => crossTerm m i (r / 18) (r % 18)
  have e2 := (sum_join (18 * 18) _ (fun p => -drift i (p / 18) * drift i (p % 18)) _
    (fun p => squareTerm m i (p / 18) (p % 18)) _).trans (congrArg _ e3)
  have e1 := (sum_join 1 _ (fun _ => 1) _ (fun _ => term m 1 (pair i i) (pair i i)) _).trans (congrArg _ e2)
  refine Eq.trans e1 ?_
  --> ⊢ ∑ n ∈ range 1, 1 * val P (term m 1 (pair ↑i ↑i) (pair ↑i ↑i)) + (∑ n ∈ range (18 * 18), -drift (↑i) (n / 18) * drift (↑i) (n % 18) * val P (squareTerm m (↑i) (n / 18) (n % 18)) + (∑ n ∈ range (degree m * 3), gradCoef m (↑i) n * val P (gradTerm m (pair ↑i ↑i) n) + ∑ n ∈ range (degree m * 3 * 18), gradCoef m (↑i) (n / 18) * drift (↑i) (n % 18) * val P (crossTerm m (↑i) (n / 18) (n % 18)))) = P.motion driftAt i (ls m)
  rw [sum_rectangle 18 18 fun a b => -drift i a * drift i b * val P (squareTerm m i a b),
    sum_rectangle _ 18 fun n a => gradCoef m i n * drift i a * val P (crossTerm m i n a),
    grad, sum_range_one, val_term, ed_pair, ix_val, Pt.motion, sub_mul, sub_eq_add_neg, add_assoc, add_assoc]
  simp only [hw]
  refine congrArg₂ _ (one_mul _) (congrArg₂ _ ?_ (congrArg _ ?_))
  --> ⊢ ∑ a ∈ range 18, ∑ b ∈ range 18, -drift (↑i) a * drift (↑i) b * val P (squareTerm m (↑i) a b) = -((∑ a ∈ range 18, drift (↑i) a * w a * ∑ a_1 ∈ range 18, drift (↑i) a_1 * w a_1 * P.K 1 (i, ix (a / 3)) (i, ix (a_1 / 3))) * P.Z (ls m))
  · simp only [mul_sum, sum_mul, ← sum_neg_distrib, squareTerm, val_term, hl, ed_pair, ix_val]
    --> ⊢ ∑ x ∈ range 18, ∑ x_1 ∈ range 18, -drift (↑i) x * drift (↑i) x_1 * (P.K (1 % 3) (i, ix (x / 3)) (i, ix (x_1 / 3)) * (w x_1 * (w x * M P m))) = ∑ x ∈ range 18, ∑ x_1 ∈ range 18, -(drift (↑i) x * w x * (drift (↑i) x_1 * w x_1 * P.K 1 (i, ix (x / 3)) (i, ix (x_1 / 3))) * P.Z (ls m))
    exact sum_congr rfl fun a _ => sum_congr rfl fun b _ => by rw [M]; /-> a : ℕ;  x✝¹ : a ∈ range 18;  b : ℕ;  x✝ : b ∈ range 18  ⊢ -drift (↑i) a * drift (↑i) b * (P.K (1 % 3) (i, ix (a / 3)) (i, ix (b / 3)) * (w b * (w a * P.Z (ls m)))) = -(drift (↑i) a * w a * (drift (↑i) b * w b * P.K 1 (i, ix (a / 3)) (i, ix (b / 3))) * P.Z (ls m)) -/ ring_nf
  --> ⊢ ∑ a ∈ range (degree m * 3), ∑ b ∈ range 18, gradCoef m (↑i) a * drift (↑i) b * val P (crossTerm m (↑i) a b) = ∑ a ∈ range 18, drift (↑i) a * w a * P.grad i (i, ix (a / 3)) (ls m)
  · simp only [← grad, mul_sum, crossTerm, ht]
    --> ⊢ ∑ x ∈ range (degree m * 3), ∑ x_1 ∈ range 18, gradCoef m (↑i) x * drift (↑i) x_1 * (w x_1 * val P (gradTerm m (pair (↑i) (x_1 / 3)) x)) = ∑ x ∈ range 18, ∑ i_1 ∈ range (degree m * 3), drift (↑i) x * w x * (gradCoef m (↑i) i_1 * val P (gradTerm m (pair (↑i) (x / 3)) i_1))
    rw [sum_comm]
    --> ⊢ ∑ y ∈ range 18, ∑ x ∈ range (degree m * 3), gradCoef m (↑i) x * drift (↑i) y * (w y * val P (gradTerm m (pair (↑i) (y / 3)) x)) = …
    exact sum_congr rfl fun a _ => sum_congr rfl fun b _ => by ring

lemma form_sum (h : P.Ok) : ∑ r ∈ range (nWeight * 6), groupSum P (nB + r) =
    -∑ k ∈ range nWeight, weight k * avg P (formAt · k) := by
  have : ∑ r ∈ range (nWeight * 6), groupSum P (nB + r) = ∑ k ∈ range nWeight, ∑ i ∈ range 6,
      ∑ n ∈ range (6 + (1 + kinCount (weightMonomial k))),
        -weight k * formCoef (weightMonomial k) i n * Y P (formTerm (weightMonomial k) i n) := by
    rw [← sum_rectangle]
    --> ⊢ … = ∑ r ∈ range (nWeight * 6), ∑ n ∈ range (6 + (1 + kinCount (weightMonomial (r / 6)))), -weight (r / 6) * formCoef (weightMonomial (r / 6)) (r % 6) n * Y P (formTerm (weightMonomial (r / 6)) (r % 6) n)
    refine sum_congr rfl fun r hr => ?_
    --> r : ℕ;  hr : r ∈ range (nWeight * 6)  ⊢ groupSum P (nB + r) = …
    have a : ¬nB + r < nA := by unfold nB; /-> ⊢ ¬nA + nRel + r < nA -/ omega
    have b : ¬nB + r < nB := by omega
    have c : nB + r < nC := by unfold nC; have := mem_range.1 hr; /-> this : r < nWeight * 6  ⊢ nB + r < nB + nWeight * 6 -/ omega
    simp only [groupSum, count, groupCoef, groupTerm, if_neg a, if_neg b, if_pos c, Nat.add_sub_cancel_left]
  rw [this, ← sum_neg_distrib]
  --> ⊢ ∑ k ∈ range nWeight, ∑ i ∈ range 6, ∑ n ∈ range (6 + (1 + kinCount (weightMonomial k))), -weight k * formCoef (weightMonomial k) i n * Y P (formTerm (weightMonomial k) i n) = ∑ x ∈ range nWeight, -(weight x * avg P fun x_1 => formAt x_1 x)
  refine sum_congr rfl fun k _ => ?_
  --> k : ℕ;  x✝ : k ∈ range nWeight  ⊢ … = -(weight k * avg P fun x => formAt x k)
  simp only [mul_assoc, ← mul_sum]
  --> ⊢ -weight k * ∑ i ∈ range 6, ∑ i_1 ∈ …, formCoef (weightMonomial k) i i_1 * Y P (formTerm (weightMonomial k) i i_1) = …
  rw [neg_mul]; refine congrArg (fun x => -(weight k * x)) ?_
  --> ⊢ … = avg P fun x => formAt x k
  simp only [Y, avg_mul, avg_sum]
  --> ⊢ (avg P fun Q => ∑ i ∈ range 6, ∑ i_1 ∈ …, formCoef (weightMonomial k) i i_1 * val Q (formTerm (weightMonomial k) i i_1)) = avg P fun x => formAt x k
  refine avg_congr h fun Q hQ => ?_
  --> Q : Pt;  hQ : Q.Ok  ⊢ … = formAt Q k
  rw [sum_range, formAt, Pt.form]
  --> ⊢ ∑ i, ∑ i_1 ∈ …, formCoef (weightMonomial k) (↑i) i_1 * val Q (formTerm (weightMonomial k) (↑i) i_1) = ∑ i, ((∑ j, potAt i j * Q.K 2 (i, j) (i, j) - energy / 6 * Q.one) * Q.Z (ls (weightMonomial k)) + kinAt i * Q.motion driftAt i (ls (weightMonomial k)))
  refine sum_congr rfl fun i _ => ?_
  --> i : I;  x✝ : i ∈ univ
  --> ⊢ ∑ i_1 ∈ range (6 + (1 + kinCount (weightMonomial k))), formCoef (weightMonomial k) (↑i) i_1 * val Q (formTerm (weightMonomial k) (↑i) i_1) = (∑ j, potAt i j * Q.K 2 (i, j) (i, j) - energy / 6 * Q.one) * Q.Z (ls (weightMonomial k)) + kinAt i * Q.motion driftAt i (ls (weightMonomial k))
  generalize weightMonomial k = m
  --> m : ℕ
  --> ⊢ ∑ i_1 ∈ range (6 + (1 + kinCount m)), formCoef m (↑i) i_1 * val Q (formTerm m (↑i) i_1) = … * Q.Z (ls m) + kinAt i * Q.motion driftAt i (ls m)
  have e2 := sum_join (P := Q) 1 (kinCount m) (fun _ => -energy / 6) (fun n => kin i * kinCoef m i n)
    (fun _ => term m 0 0 0) (kinTerm m i)
  --> e2 : ∑ n ∈ range (1 + kinCount m), (if n < 1 then -energy / 6 else kin ↑i * kinCoef m (↑i) (n - 1)) * val Q (if n < 1 then term m 0 0 0 else kinTerm m (↑i) (n - 1)) = ∑ n ∈ range 1, -energy / 6 * val Q (term m 0 0 0) + ∑ n ∈ range (kinCount m), kin ↑i * kinCoef m (↑i) n * val Q (kinTerm m (↑i) n)
  have e1 := (sum_join 6 _ (pot i) _ (fun n => term m 2 (pair i n) (pair i n)) _).trans (congrArg _ e2)
  refine Eq.trans e1 ?_
  --> ⊢ ∑ n ∈ range 6, pot (↑i) n * val Q (term m 2 (pair (↑i) n) (pair (↑i) n)) + (∑ n ∈ range 1, -energy / 6 * val Q (term m 0 0 0) + ∑ n ∈ range (kinCount m), kin ↑i * kinCoef m (↑i) n * val Q (kinTerm m (↑i) n)) = …
  rw [sum_range, sum_range_one]
  --> ⊢ ∑ i_1, pot ↑i ↑i_1 * val Q (term m 2 (pair ↑i ↑i_1) (pair ↑i ↑i_1)) + (-energy / 6 * val Q (term m 0 0 0) + …) = …
  simp only [mul_assoc, ← mul_sum, kin_sum hQ, val_term, ed_pair, ix_val, Nat.zero_mod, hQ.zero, sub_mul, sum_mul, M, kinAt, potAt, Nat.reduceMod]
  --> ⊢ ∑ x, pot ↑i ↑x * (Q.K 2 (i, x) (i, x) * Q.Z (ls m)) + (-energy / 6 * (Q.one * Q.Z (ls m)) + kin ↑i * Q.motion driftAt i (ls m)) = ∑ x, pot ↑i ↑x * (Q.K 2 (i, x) (i, x) * Q.Z (ls m)) - energy / 6 * (Q.one * Q.Z (ls m)) + kin ↑i * Q.motion driftAt i (ls m)
  ring

lemma slack_sum (h : P.Ok) : ∑ c ∈ range 3, groupSum P (nC + c) = 2 * slack * avg P Pt.bound := by
  have a (c) : ¬nC + c < nA := by unfold nC nB; /-> ⊢ ¬nA + nRel + nWeight * 6 + c < nA -/ omega
  have b (c) : ¬nC + c < nB := by unfold nC; /-> ⊢ ¬nB + nWeight * 6 + c < nB -/ omega
  have d (c) : ¬nC + c < nC := by omega
  have e (c n : ℕ) : (if c = 2 ∧ n / 6 % 6 = n % 6 then 0 else 2 * slack) * Y P (term 0 c n n) = 2 * slack * Y P (term 0 c n n) := by
    split_ifs with H
    --> H : c = 2 ∧ n / 6 % 6 = n % 6  ⊢ 0 * Y P (term 0 c n n) = 2 * slack * Y P (term 0 c n n)
    · have : Y P (term 0 c n n) = 0 := sum_eq_zero fun σ _ => by
        --> σ : Equiv.Perm I;  x✝ : σ ∈ G  ⊢ (fun x => val x (term 0 c n n)) (P.comp σ) = 0
        simp [val_term, H.1, (h.comp σ).nil (ed n) (ix_eq.2 H.2)]
      simp [this]
    --> H : ¬(c = 2 ∧ n / 6 % 6 = n % 6)  ⊢ 2 * slack * Y P (term 0 c n n) = 2 * slack * Y P (term 0 c n n)
    · rfl
  simp only [groupSum, count, groupCoef, groupTerm, a, b, d, if_false, Nat.add_sub_cancel_left, e]
  --> ⊢ ∑ c ∈ range 3, ∑ x ∈ range 36, 2 * slack * Y P (term 0 c x x) = 2 * slack * avg P Pt.bound
  simp only [← mul_sum, Y, avg_sum]
  --> ⊢ (2 * slack * avg P fun Q => ∑ i ∈ range 3, ∑ i_1 ∈ range 36, val Q (term 0 i i_1 i_1)) = 2 * slack * avg P Pt.bound
  congr 1
  --> ⊢ (avg P fun Q => ∑ i ∈ range 3, ∑ i_1 ∈ range 36, val Q (term 0 i i_1 i_1)) = avg P Pt.bound
  refine avg_congr h fun Q hQ => sum_congr rfl fun c hc => ?_
  --> Q : Pt;  hQ : Q.Ok;  c : ℕ;  hc : c ∈ range 3
  --> ⊢ ∑ i ∈ range 36, val Q (term 0 c i i) = ∑ e, Q.K c e e
  have := sum_rectangle 6 6 fun i j => Q.K c (ix i, ix j) (ix i, ix j)
  --> this : ∑ r ∈ range (6 * 6), Q.K c (ix (r / 6), ix (r % 6)) (ix (r / 6), ix (r % 6)) = ∑ a ∈ range 6, ∑ b ∈ range 6, Q.K c (ix a, ix b) (ix a, ix b)
  refine Eq.trans (sum_congr rfl fun n _ => ?_) (this.trans ?_)
  --> n : ℕ;  x✝ : n ∈ range 36
  --> ⊢ val Q (term 0 c n n) = Q.K c (ix (n / 6), ix (n % 6)) (ix (n / 6), ix (n % 6))
  · rw [val_term, M_zero, mul_one, Nat.mod_eq_of_lt (mem_range.1 hc), ix_eq.2 (Nat.mod_mod n 6)]; /-> ⊢ Q.K c (ed n) (ed n) = Q.K c (ix (n / 6), ix n) (ix (n / 6), ix n) -/ rfl
  --> ⊢ ∑ a ∈ range 6, ∑ b ∈ range 6, Q.K c (ix a, ix b) (ix a, ix b) = ∑ e, Q.K c e e
  · simp only [sum_range, ix_val, Fintype.sum_prod_type]

/-! ### The remainder -/

lemma total_le (F : Facts) (h : P.Ok) : ∑ r ∈ range nGroup, groupSum P r ≤ slack * avg P Pt.bound := by
  obtain ⟨-, -, -, -, -, -, -, -, Fown, Fkey, Ford, -, Fres, -⟩ := id F
  --> Fown : ∀ r < nGroup, ∀ n < count r, owner (start r + n) = r
  --> Fkey : ∀ t < nTerm, chosen t 0 < nPerm ∧ chosen t 1 < nPerm ∧ keyOf (chosen t 1) (termAt t) = key t
  --> Ford : ∀ p < nTerm, order p < nTerm ∧ (p + 1 = nTerm ∨ key (order p) < key (order (p + 1)) ∨ key (order p) = key (order (p + 1)) ∧ order p < order (p + 1))
  --> Fres : (∑ p ∈ range nTerm, if p + 1 < nTerm ∧ key (order p) = key (order (p + 1)) then 0 else |carried p + coef (order p)|) ≤ slack
  let y (k) : ℝ := avg P (hat · k)
  have hy (k) : |y k| ≤ avg P Pt.bound :=
    (abs_sum_le_sum_abs _ _).trans (sum_le_sum fun σ _ => (h.comp σ).abs_le (by omega) _ _ _)
  have hY {g} (hg : g < nPerm) (t) : Y P t = sgn (flipsOf g t) * y (keyOf g t) := by
    obtain ⟨σ, hG, hσ⟩ := exists_perm F hg
    --> σ : Equiv.Perm I;  hG : σ ∈ G;  hσ : ∀ (i : I), perm g ↑i = ↑(σ i)
    exact avg_comp h hG fun Q hQ => val_key F hQ hσ t
  clear_value y
  have flat : ∀ n ≤ nGroup, ∑ r ∈ range n, groupSum P r =
      ∑ t ∈ range (start n), groupCoef (owner t) (t - start (owner t)) * Y P (termAt t) := by
    intro n hn
    --> n : ℕ;  hn : n ≤ nGroup
    induction n with
    --> hn : 0 ≤ nGroup  ⊢ ∑ r ∈ range 0, groupSum P r = ∑ t ∈ range (start 0), …
    | zero => rw [start]; /-> ⊢ ∑ r ∈ range 0, groupSum P r = ∑ t ∈ range (if 0 = 0 then 0 else start (0 - 1) + count (0 - 1)), … -/ simp
    | succ n ih =>
      --> ih : n ≤ nGroup → ∑ r ∈ range n, groupSum P r = ∑ t ∈ range (start n), groupCoef (owner t) (t - start (owner t)) * Y P (termAt t)
      --> hn : n + 1 ≤ nGroup  ⊢ ∑ r ∈ range (n + 1), groupSum P r = ∑ t ∈ range (start (n + 1)), …
      have : start (n + 1) = start n + count n := by rw [start, if_neg (by omega), Nat.add_sub_cancel]
      rw [sum_range_succ, ih (by omega), this, sum_range_add, groupSum]
      --> ⊢ ∑ t ∈ range (start n), … + ∑ n_1 ∈ range (count n), groupCoef n n_1 * Y P (groupTerm n n_1) = ∑ x ∈ range (start n), groupCoef (owner x) (x - start (owner x)) * Y P (termAt x) + ∑ x ∈ range (count n), groupCoef (owner (start n + x)) (start n + x - start (owner (start n + x))) * Y P (termAt (start n + x))
      congr 1
      --> ⊢ ∑ n_1 ∈ range (count n), groupCoef n n_1 * Y P (groupTerm n n_1) = ∑ x ∈ range (count n), groupCoef (owner (start n + x)) (start n + x - start (owner (start n + x))) * Y P (termAt (start n + x))
      refine sum_congr rfl fun j hj => ?_
      --> j : ℕ;  hj : j ∈ range (count n)
      --> ⊢ groupCoef n j * Y P (groupTerm n j) = groupCoef (owner (start n + j)) (start n + j - start (owner (start n + j))) * Y P (termAt (start n + j))
      rw [termAt, Fown n hn j (mem_range.1 hj), Nat.add_sub_cancel_left]
  have mono : ∀ b < nTerm, ∀ a < b, key (order a) < key (order b) ∨ key (order a) = key (order b) ∧ order a < order b := by
    intro b
    --> b : ℕ
    --> ⊢ b < nTerm → ∀ a < b, key (order a) < key (order b) ∨ key (order a) = key (order b) ∧ order a < order b
    induction b with
    --> ⊢ 0 < nTerm → ∀ a < 0, key (order a) < key (order 0) ∨ key (order a) = key (order 0) ∧ order a < order 0
    | zero => omega
    | succ b ih =>
      --> ih : b < nTerm → ∀ a < b, key (order a) < key (order b) ∨ key (order a) = key (order b) ∧ order a < order b
      --> ⊢ b + 1 < nTerm → ∀ a < b + 1, key (order a) < key (order (b + 1)) ∨ key (order a) = key (order (b + 1)) ∧ order a < order (b + 1)
      intro hb a ha
      --> hb : b + 1 < nTerm;  a : ℕ;  ha : a < b + 1
      have := (Ford b (by omega)).2
      --> this : b + 1 = nTerm ∨ key (order b) < key (order (b + 1)) ∨ key (order b) = key (order (b + 1)) ∧ order b < order (b + 1)
      rcases Nat.lt_succ_iff_lt_or_eq.1 ha with ha | rfl
      --> ha : a < b
      · have := ih (by omega) a ha; /-> this : key (order a) < key (order b) ∨ key (order a) = key (order b) ∧ order a < order b -/ omega
      --> ih : a < nTerm → ∀ a_2 < a, key (order a_2) < key (order a) ∨ key (order a_2) = key (order a) ∧ order a_2 < order a
      --> hb : a + 1 < nTerm;  ha : a < a + 1
      --> this : a + 1 = nTerm ∨ key (order a) < key (order (a + 1)) ∨ key (order a) = key (order (a + 1)) ∧ order a < order (a + 1)
      --> ⊢ key (order a) < key (order (a + 1)) ∨ key (order a) = key (order (a + 1)) ∧ order a < order (a + 1)
      · omega
  have sorted : ∑ r ∈ range nGroup, groupSum P r = ∑ p ∈ range nTerm, coef (order p) * y (key (order p)) := by
    rw [flat _ le_rfl, ← nTerm, sum_of_injOn (π := order) (fun p hp => (Ford p hp).1) ?_ fun t => coef t * y (key t)]
    --> ⊢ ∑ t ∈ range nTerm, groupCoef (owner t) (t - start (owner t)) * Y P (termAt t) = ∑ b ∈ range nTerm, coef b * y (key b)
    · refine sum_congr rfl fun t ht => ?_
      --> t : ℕ;  ht : t ∈ range nTerm
      --> ⊢ groupCoef (owner t) (t - start (owner t)) * Y P (termAt t) = coef t * y (key t)
      obtain ⟨a, b, c⟩ := Fkey t (mem_range.1 ht)
      --> a : chosen t 0 < nPerm;  b : chosen t 1 < nPerm;  c : keyOf (chosen t 1) (termAt t) = key t
      have a := hY a (termAt t)
      --> a : Y P (termAt t) = sgn (flipsOf (chosen t 0) (termAt t)) * y (keyOf (chosen t 0) (termAt t))
      have b := hY b (termAt t)
      --> b : Y P (termAt t) = sgn (flipsOf (chosen t 1) (termAt t)) * y (keyOf (chosen t 1) (termAt t))
      rw [c] at b; rw [← key] at a
      --> a : Y P (termAt t) = sgn (flipsOf (chosen t 0) (termAt t)) * y (key t)
      --> b : Y P (termAt t) = sgn (flipsOf (chosen t 1) (termAt t)) * y (key t)
      rw [coef, Numerics.sign]
      --> ⊢ … = groupCoef (owner t) (t - start (owner t)) * ((sgn (flipsOf (chosen t 0) (termAt t)) + sgn (flipsOf (chosen t 1) (termAt t))) / 2) * y (key t)
      linear_combination groupCoef (owner t) (t - start (owner t)) / 2 * (a + b)
    --> ⊢ ∀ a < nTerm, ∀ b < nTerm, order a = order b → a = b
    · intro a ha b hb e
      --> a : ℕ;  ha : a < nTerm;  b : ℕ;  hb : b < nTerm;  e : order a = order b
      have h1 := mono a ha b; have h2 := mono b hb a
      --> h1 : b < a → key (order b) < key (order a) ∨ key (order b) = key (order a) ∧ order b < order a
      --> h2 : a < b → key (order a) < key (order b) ∨ key (order a) = key (order b) ∧ order a < order b
      rw [e] at h1 h2; /-> h1 : b < a → key (order b) < key (order b) ∨ key (order b) = key (order b) ∧ order b < order b;  h2 : a < b → key (order b) < key (order b) ∨ key (order b) = key (order b) ∧ order b < order b -/ omega
  have next (p) : carried (p + 1) = if p + 1 < nTerm ∧ key (order p) = key (order (p + 1)) then carried p + coef (order p) else 0 := by
    rw [carried, if_neg (by omega), Nat.add_sub_cancel]
  have run (n) : ∑ p ∈ range n, coef (order p) * y (key (order p)) ≤ carried n * y (key (order n)) +
      (∑ p ∈ range n, if p + 1 < nTerm ∧ key (order p) = key (order (p + 1)) then 0 else |carried p + coef (order p)|) * avg P Pt.bound := by
    induction n with
    --> ⊢ ∑ p ∈ range 0, coef (order p) * y (key (order p)) ≤ carried 0 * y (key (order 0)) + (∑ p ∈ range 0, …) * avg P Pt.bound
    | zero => rw [carried]; /-> ⊢ … ≤ (if 0 = 0 then 0 else if 0 < nTerm ∧ key (order (0 - 1)) = key (order 0) then carried (0 - 1) + coef (order (0 - 1)) else 0) * y (key (order 0)) + … -/ simp
    | succ n ih =>
      --> ih : ∑ p ∈ range n, coef (order p) * y (key (order p)) ≤ carried n * y (key (order n)) + (∑ p ∈ range n, if p + 1 < nTerm ∧ key (order p) = key (order (p + 1)) then 0 else |carried p + coef (order p)|) * avg P Pt.bound
      --> ⊢ ∑ p ∈ range (n + 1), coef (order p) * y (key (order p)) ≤ carried (n + 1) * y (key (order (n + 1))) + (∑ p ∈ range (n + 1), …) * avg P Pt.bound
      rw [sum_range_succ, sum_range_succ, next]
      split_ifs with c
      --> c : n + 1 < nTerm ∧ key (order n) = key (order (n + 1))
      --> ⊢ ∑ x ∈ range n, coef (order x) * y (key (order x)) + coef (order n) * y (key (order n)) ≤ (carried n + coef (order n)) * y (key (order (n + 1))) + ((∑ x ∈ range n, if x + 1 < nTerm ∧ key (order x) = key (order (x + 1)) then 0 else |carried x + coef (order x)|) + 0) * avg P Pt.bound
      · rw [← c.2]; /-> ⊢ … ≤ (carried n + coef (order n)) * y (key (order n)) + … -/ linarith
      --> c : ¬(n + 1 < nTerm ∧ key (order n) = key (order (n + 1)))
      --> ⊢ ∑ x ∈ range n, coef (order x) * y (key (order x)) + coef (order n) * y (key (order n)) ≤ 0 * y (key (order (n + 1))) + ((∑ x ∈ range n, if x + 1 < nTerm ∧ key (order x) = key (order (x + 1)) then 0 else |carried x + coef (order x)|) + |carried n + coef (order n)|) * avg P Pt.bound
      · have := (le_abs_self ((carried n + coef (order n)) * y (key (order n)))).trans
          ((abs_mul _ _).trans_le (mul_le_mul_of_nonneg_left (hy _) (abs_nonneg _)))
        --> this : (carried n + coef (order n)) * y (key (order n)) ≤ |carried n + coef (order n)| * avg P Pt.bound
        linarith
  have last : carried nTerm = 0 := by rw [carried]; /-> ⊢ (if nTerm = 0 then 0 else if nTerm < nTerm ∧ key (order (nTerm - 1)) = key (order nTerm) then carried (nTerm - 1) + coef (order (nTerm - 1)) else 0) = 0 -/ simp
  rw [sorted]
  --> ⊢ ∑ p ∈ range nTerm, coef (order p) * y (key (order p)) ≤ slack * avg P Pt.bound
  refine (run nTerm).trans ?_
  --> ⊢ carried nTerm * y (key (order nTerm)) + (∑ p ∈ range nTerm, if p + 1 < nTerm ∧ key (order p) = key (order (p + 1)) then 0 else |carried p + coef (order p)|) * avg P Pt.bound ≤ slack * avg P Pt.bound
  rw [last, zero_mul, zero_add]
  --> ⊢ … ≤ slack * avg P Pt.bound
  exact mul_le_mul_of_nonneg_right Fres ((abs_nonneg _).trans (hy 0))

/-- The form plus a divergence is positive at every point. -/
theorem pointwise (F : Facts) (h : P.Ok) (e : Ed) : slack * P.K 1 e e ≤
    ∑ k ∈ range nWeight, weight k * avg P (formAt · k) + ∑ r ∈ range nRel, ibpWeight r * avg P (ibpAt · r) := by
  have a := total_le F h
  --> a : ∑ r ∈ range nGroup, groupSum P r ≤ slack * avg P Pt.bound
  rw [nGroup, sum_range_add, slack_sum h, nC, sum_range_add, form_sum h, nB, sum_range_add,
    sum_congr (s₁ := range nRel) rfl fun r hr => rel_sum F h (mem_range.1 hr), sum_neg_distrib] at a
  --> a : ((∑ x ∈ range nA, groupSum P x + -∑ x ∈ range nRel, ibpWeight x * avg P fun x_1 => ibpAt x_1 x) + -∑ k ∈ range nWeight, weight k * avg P fun x => formAt x k) + 2 * slack * avg P Pt.bound ≤ slack * avg P Pt.bound
  have b : P.K 1 e e ≤ avg P Pt.bound :=
    ((h.comp 1).diag_le (by norm_num : 1 < 3) e).trans (single_le_sum (f := fun σ => (P.comp σ).bound)
      (fun σ _ => ((h.comp σ).nonneg 1 e).trans ((h.comp σ).diag_le (by norm_num) e)) (mem_G.2 fun _ _ => ⟨rfl, rfl⟩))
  linarith [gram_nonneg F h, mul_le_mul_of_nonneg_left b F.2.2.2.2.2.2.2.1.1.le]

end Certificate

/-! ## Geometry: the kernels at a configuration -/

section Geometry

lemma squares_of_posSemidef {K : Ed → Ed → ℝ} (h : (Matrix.of K).PosSemidef) : Squares K := by
  open scoped MatrixOrder in
  obtain ⟨B, hB⟩ := CStarAlgebra.nonneg_iff_eq_star_mul_self.mp h.nonneg
  --> B : Matrix Ed Ed ℝ;  hB : Matrix.of K = star B * B
  refine ⟨_, fun m e => B ((Fintype.equivFin Ed).symm m) e, fun e f => ?_⟩
  --> e f : Ed
  --> ⊢ K e f = ∑ m, (fun m e => B ((Fintype.equivFin Ed).symm m) e) m e * (fun m e => B ((Fintype.equivFin Ed).symm m) e) m f
  rw [Equiv.sum_comp (Fintype.equivFin Ed).symm fun m => B m e * B m f]
  --> ⊢ K e f = ∑ i, B i e * B i f
  simpa [Matrix.mul_apply] using congrFun (congrFun hB e) f

lemma squares_of_nonneg {K : Ed → Ed → ℝ} (hs : ∀ e f, K e f = K f e)
    (h : ∀ w : Ed → ℝ, 0 ≤ ∑ e, ∑ f, w e * w f * K e f) : Squares K := by
  refine squares_of_posSemidef (.of_dotProduct_mulVec_nonneg (by ext e f; simp [hs e f]) fun w => (h w).trans_eq ?_)
  --> w : Ed → ℝ  ⊢ ∑ e, ∑ f, w e * w f * K e f = star w ⬝ᵥ (Matrix.of K).mulVec w
  simp only [dotProduct, Matrix.mulVec, mul_sum]
  --> ⊢ ∑ e, ∑ f, w e * w f * K e f = ∑ x, ∑ i, star w x * (Matrix.of K x i * w i)
  exact sum_congr rfl fun e _ => sum_congr rfl fun f _ => by simp; /-> e : Ed;  x✝¹ : e ∈ univ;  f : Ed;  x✝ : f ∈ univ  ⊢ w e * w f * K e f = w e * (K e f * w f) -/ ring

/-- The second difference of a function of two points. -/
def cross (d : I → I → ℝ) (e f : Ed) : ℝ := d e.1 f.2 + d e.2 f.1 - d e.1 f.1 - d e.2 f.2

def NegType (d : I → I → ℝ) : Prop := ∀ w : Ed → ℝ, 0 ≤ ∑ e, ∑ f, w e * w f * cross d e f

lemma NegType.integral {α : Type} [MeasurableSpace α] {μ : Measure α} {d : α → I → I → ℝ}
    (h : ∀ a, NegType (d a)) (hi : ∀ i j, Integrable (d · i j) μ) : NegType fun i j => ∫ a, d a i j ∂μ := by
  intro w
  --> w : Ed → ℝ  ⊢ 0 ≤ ∑ e, ∑ f, w e * w f * cross (fun i j => ∫ (a : α), d a i j ∂μ) e f
  have i1 (e f) : Integrable (fun a => w e * w f * cross (d a) e f) μ :=
    ((((hi _ _).add (hi _ _)).sub (hi _ _)).sub (hi _ _)).const_mul _
  refine (integral_nonneg (μ := μ) fun a => h a w).trans_eq ?_
  --> ⊢ ∫ (x : α), ∑ e, ∑ f, w e * w f * cross (d x) e f ∂μ = …
  rw [integral_finsetSum _ fun e _ => integrable_finsetSum _ fun f _ => i1 e f]
  --> ⊢ ∑ i, ∫ (a : α), ∑ i_1, w i * w i_1 * cross (d a) i i_1 ∂μ = …
  refine sum_congr rfl fun e _ => ?_
  --> e : Ed;  x✝ : e ∈ univ
  --> ⊢ ∫ (a : α), ∑ i, w e * w i * cross (d a) e i ∂μ = ∑ f, w e * w f * cross (fun i j => ∫ (a : α), d a i j ∂μ) e f
  rw [integral_finsetSum _ fun f _ => i1 e f]
  --> ⊢ ∑ i, ∫ (a : α), w e * w i * cross (d a) e i ∂μ = ∑ f, w e * w f * cross (fun i j => ∫ (a : α), d a i j ∂μ) e f
  refine sum_congr rfl fun f _ => ?_
  --> f : Ed;  x✝ : f ∈ univ
  --> ⊢ ∫ (a : α), w e * w f * cross (d a) e f ∂μ = w e * w f * cross (fun i j => ∫ (a : α), d a i j ∂μ) e f
  unfold cross
  --> ⊢ ∫ (a : α), w e * w f * (d a e.1 f.2 + d a e.2 f.1 - d a e.1 f.1 - d a e.2 f.2) ∂μ = w e * w f * ((fun i j => ∫ (a : α), d a i j ∂μ) e.1 f.2 + (fun i j => ∫ (a : α), d a i j ∂μ) e.2 f.1 - (fun i j => ∫ (a : α), d a i j ∂μ) e.1 f.1 - (fun i j => ∫ (a : α), d a i j ∂μ) e.2 f.2)
  rw [integral_const_mul, integral_sub (by exact ((hi _ _).add (hi _ _)).sub (hi _ _)) (hi _ _),
    integral_sub (by exact (hi _ _).add (hi _ _)) (hi _ _), integral_add (hi _ _) (hi _ _)]

lemma negType_line (u : I → ℝ) : NegType fun i j => |u i - u j| := by
  have := NegType.integral (μ := volume) (d := fun t i j => (Set.uIoc (u j) (u i)).indicator 1 t) (fun t w => ?_)
    fun i j => (integrable_indicator_iff measurableSet_uIoc).2 (integrableOn_const (by simp))
  --> this : NegType fun i j => ∫ (a : ℝ), (Set.uIoc (u j) (u i)).indicator 1 a
  · simpa [integral_indicator_one measurableSet_uIoc, Measure.real] using this
  --> t : ℝ;  w : Ed → ℝ
  --> ⊢ 0 ≤ ∑ e, ∑ f, w e * w f * cross (fun i j => (Set.uIoc (u j) (u i)).indicator 1 t) e f
  let s (i) : ℝ := if u i < t then 1 else 0
  have hs (i j) : (Set.uIoc (u j) (u i)).indicator 1 t = (s i - s j) ^ 2 := by
    simp only [Set.indicator, Set.mem_uIoc, s, ← not_lt]
    --> ⊢ (if u j < t ∧ ¬u i < t ∨ u i < t ∧ ¬u j < t then 1 t else 0) = ((if u i < t then 1 else 0) - if u j < t then 1 else 0) ^ 2
    by_cases a : u i < t <;> by_cases b : u j < t <;> simp only [a, b] <;> norm_num
  refine (mul_nonneg zero_le_two (mul_self_nonneg (∑ e, w e * (s e.1 - s e.2)))).trans_eq ?_
  --> ⊢ 2 * ((∑ e, w e * (s e.1 - s e.2)) * ∑ e, w e * (s e.1 - s e.2)) = …
  rw [sum_mul_sum]
  --> ⊢ 2 * ∑ i, ∑ j, w i * (s i.1 - s i.2) * (w j * (s j.1 - s j.2)) = …
  simp only [mul_sum, cross, hs]
  --> ⊢ ∑ x, ∑ i, 2 * (w x * (s x.1 - s x.2) * (w i * (s i.1 - s i.2))) = ∑ x, ∑ x_1, w x * w x_1 * ((s x.1 - s x_1.2) ^ 2 + (s x.2 - s x_1.1) ^ 2 - (s x.1 - s x_1.1) ^ 2 - (s x.2 - s x_1.2) ^ 2)
  exact sum_congr rfl fun e _ => sum_congr rfl fun f _ => by ring

/-- Euclidean distance is of negative type, being an average of distances along lines. -/
lemma negType_space (x : Conf) : NegType fun i j => ‖x i - x j‖ := by
  let b (v w : Space) : ℝ := max (1 - ‖w‖) 0 * |⟪v, w⟫|
  have hc (v) : Continuous (b v) := by fun_prop
  have hk (v) : HasCompactSupport (b v) := .intro (isCompact_closedBall 0 1) fun w hw => by
    --> v w : Space;  hw : w ∉ Metric.closedBall 0 1  ⊢ b v w = 0
    have : 1 ≤ ‖w‖ := le_of_lt (by simpa using hw)
    simp [b, this]
  obtain ⟨u, hu⟩ := exists_norm_eq Space zero_le_one
  --> u : Space;  hu : ‖u‖ = 1
  have pos : 0 < ∫ w, b u w := (hc u).integral_pos_of_hasCompactSupport_nonneg_nonzero (hk u)
    (fun w => by simp only [b, Pi.zero_apply]; positivity) (x := (2 : ℝ)⁻¹ • u)
    (by norm_num [b, norm_smul, inner_smul_right, hu])
  have val (v) : ∫ w, b v w = ‖v‖ * ∫ w, b u w := by
    obtain ⟨R, hR⟩ : ∃ R : Space ≃ₗᵢ[ℝ] Space, R (‖v‖ • u) = v :=
      ⟨_, Submodule.reflection_sub (by simp [norm_smul, hu])⟩
    rw [← integral_const_mul, ← integral_comp R]
    --> ⊢ ∫ (x : Space), b v (R x) = ∫ (a : Space), ‖v‖ * b u a
    congr 1; ext w
    --> w : Space  ⊢ b v (R w) = ‖v‖ * b u w
    have : ⟪v, R w⟫ = ‖v‖ * ⟪u, w⟫ := by rw [← real_inner_smul_left, ← R.inner_map_map _ w, hR]
    simp [b, this, abs_mul]; /-> ⊢ max (1 - ‖w‖) 0 * (‖v‖ * |⟪u, w⟫|) = ‖v‖ * (max (1 - ‖w‖) 0 * |⟪u, w⟫|) -/ ring
  have := NegType.integral (μ := volume) (d := fun w i j => b (x i - x j) w) (fun a w => ?_)
    fun i j => (hc _).integrable_of_hasCompactSupport (hk _)
  --> this : NegType fun i j => ∫ (a : Space), b (x i - x j) a
  · intro w
    --> w : Ed → ℝ  ⊢ 0 ≤ ∑ e, ∑ f, w e * w f * cross (fun i j => ‖x i - x j‖) e f
    refine (div_nonneg (this w) pos.le).trans_eq ?_
    --> ⊢ (∑ e, ∑ f, w e * w f * cross (fun i j => ∫ (a : Space), b (x i - x j) a) e f) / ∫ (w : Space), b u w = …
    simp only [sum_div, cross, val (x _ - x _)]
    --> ⊢ ∑ x_1, ∑ i, w x_1 * w i * ((((‖x x_1.1 - x i.2‖ * ∫ (w : Space), b u w) + ‖x x_1.2 - x i.1‖ * ∫ (w : Space), b u w) - ‖x x_1.1 - x i.1‖ * ∫ (w : Space), b u w) - ‖x x_1.2 - x i.2‖ * ∫ (w : Space), b u w) / ∫ (w : Space), b u w = ∑ e, ∑ f, w e * w f * (‖x e.1 - x f.2‖ + ‖x e.2 - x f.1‖ - ‖x e.1 - x f.1‖ - ‖x e.2 - x f.2‖)
    exact sum_congr rfl fun e _ => sum_congr rfl fun f _ => by field_simp
  --> a : Space;  w : Ed → ℝ  ⊢ 0 ≤ ∑ e, ∑ f, w e * w f * cross (fun i j => b (x i - x j) a) e f
  refine (mul_nonneg (le_max_right (1 - ‖a‖) 0) (negType_line (fun i => ⟪x i, a⟫) w)).trans_eq ?_
  --> ⊢ max (1 - ‖a‖) 0 * ∑ e, ∑ f, w e * w f * cross (fun i j => |⟪x i, a⟫ - ⟪x j, a⟫|) e f = …
  simp only [mul_sum, cross, b, inner_sub_left]
  --> ⊢ ∑ x_1, ∑ i, max (1 - ‖a‖) 0 * (w x_1 * w i * (|⟪x x_1.1, a⟫ - ⟪x i.2, a⟫| + |⟪x x_1.2, a⟫ - ⟪x i.1, a⟫| - |⟪x x_1.1, a⟫ - ⟪x i.1, a⟫| - |⟪x x_1.2, a⟫ - ⟪x i.2, a⟫|)) = ∑ x_1, ∑ x_2, w x_1 * w x_2 * (max (1 - ‖a‖) 0 * |⟪x x_1.1, a⟫ - ⟪x x_2.2, a⟫| + max (1 - ‖a‖) 0 * |⟪x x_1.2, a⟫ - ⟪x x_2.1, a⟫| - max (1 - ‖a‖) 0 * |⟪x x_1.1, a⟫ - ⟪x x_2.1, a⟫| - max (1 - ‖a‖) 0 * |⟪x x_1.2, a⟫ - ⟪x x_2.2, a⟫|)
  exact sum_congr rfl fun e _ => sum_congr rfl fun f _ => by ring

def rr (x : Conf) (e : Ed) : ℝ := ‖x e.1 - x e.2‖
def nn (x : Conf) (e : Ed) : Space := (rr x e)⁻¹ • (x e.1 - x e.2)
def zz (x : Conf) (e : Ed) : ℝ := (1 - rr x e) / (1 + rr x e)
def ZZ (x : Conf) (l : List Ed) : ℝ := (l.map (zz x)).prod
def vec (x : Conf) (p : ℝ) (s : Conf) (e : Ed) : Space := if e.1 = e.2 then s e.1 else p • nn x e

/-- The algebra at `x`, where the wave function has the value `p` and the gradient `s`. -/
def pt (x : Conf) (p : ℝ) (s : Conf) : Pt where
  z := zz x
  one := p ^ 2
  K c e f := if c = 0 then p ^ 2 else if c = 1 then ⟪vec x p s e, vec x p s f⟫
    else p ^ 2 * cross (fun i j => rr x (i, j)) e f / (2 * rr x e * rr x f)

lemma rr_nonneg (x e) : 0 ≤ rr x e := norm_nonneg _
lemma rr_swap (x i j) : rr x (j, i) = rr x (i, j) := norm_sub_rev _ _
lemma rr_diag (x i) : rr x (i, i) = 0 := by simp [rr]
lemma rr_pos {x : Conf} (hx : Function.Injective x) {i j} (h : i ≠ j) : 0 < rr x (i, j) :=
  norm_sub_pos_iff.2 (hx.ne h)

lemma zz_abs (x e) : |zz x e| ≤ 1 := by
  have := rr_nonneg x e
  --> this : 0 ≤ rr x e
  rw [abs_le, zz, le_div_iff₀ (by linarith), div_le_one (by linarith)]
  --> ⊢ -1 * (1 + rr x e) ≤ 1 - rr x e ∧ 1 - rr x e ≤ 1 + rr x e
  constructor <;> linarith

lemma nn_le (x e) : ‖nn x e‖ ≤ 1 := by
  rw [nn, norm_smul, rr, norm_inv, norm_norm]; /-> ⊢ ‖x e.1 - x e.2‖⁻¹ * ‖x e.1 - x e.2‖ ≤ 1 -/ exact inv_mul_le_one

lemma nn_inner (x i j k) : ⟪nn x (i, j), nn x (i, k)⟫ =
    (rr x (i, j) ^ 2 + rr x (i, k) ^ 2 - rr x (j, k) ^ 2) / (2 * rr x (i, j) * rr x (i, k)) := by
  have : rr x (j, k) = ‖(x i - x j) - (x i - x k)‖ := by rw [rr_swap]; /-> ⊢ rr x (k, j) = ‖x i - x j - (x i - x k)‖ -/ simp [rr]
  rw [this, norm_sub_sq_real]
  --> ⊢ ⟪nn x (i, j), nn x (i, k)⟫ = (rr x (i, j) ^ 2 + rr x (i, k) ^ 2 - (‖x i - x j‖ ^ 2 - 2 * ⟪x i - x j, x i - x k⟫ + ‖x i - x k‖ ^ 2)) / (2 * rr x (i, j) * rr x (i, k))
  simp only [nn, real_inner_smul_left, real_inner_smul_right, rr]; /-> ⊢ ‖x i - x k‖⁻¹ * (‖x i - x j‖⁻¹ * ⟪x i - x j, x i - x k⟫) = (‖x i - x j‖ ^ 2 + ‖x i - x k‖ ^ 2 - …) / (2 * ‖x i - x j‖ * ‖x i - x k‖) -/ ring

lemma nn_self {x : Conf} (hx : Function.Injective x) {e : Ed} (h : e.1 ≠ e.2) : ⟪nn x e, nn x e⟫ = 1 := by
  have := rr_pos hx h
  --> this : 0 < rr x (e.1, e.2)
  rw [nn_inner x e.1 e.2 e.2, rr_diag]; field_simp; /-> ⊢ rr x (e.1, e.2) ^ 2 * (1 + 1) - 0 ^ 2 = rr x (e.1, e.2) ^ 2 * 2 -/ ring

lemma pt_ok {x : Conf} (hx : Function.Injective x) (p s) : (pt x p s).Ok where
  z_swap i j := by simp only [pt, zz, rr_swap x i j]
  z_diag i := by simp [pt, zz, rr_diag]
  z_abs := zz_abs x
  pos c := by
    --> ⊢ Squares ((pt x p s).K c)
    by_cases a : c = 0
    --> a : c = 0
    · exact ⟨1, fun _ _ => p, by simp [pt, a, sq]⟩
    --> a : ¬c = 0
    by_cases b : c = 1
    --> b : c = 1
    · exact ⟨3, fun m e => vec x p s e m, fun e f => by simp [pt, b, PiLp.inner_apply, mul_comm]⟩
    --> b : ¬c = 1
    simp only [pt, a, b, if_false]
    --> ⊢ Squares fun e f => p ^ 2 * cross (fun i j => rr x (i, j)) e f / (2 * rr x e * rr x f)
    refine squares_of_nonneg (fun e f => ?_) fun w => ?_
    --> e f : Ed  ⊢ … = p ^ 2 * cross (fun i j => rr x (i, j)) f e / (2 * rr x f * rr x e)
    · simp only [cross, rr_swap x e.1 f.1, rr_swap x e.1 f.2, rr_swap x e.2 f.1, rr_swap x e.2 f.2]; /-> ⊢ p ^ 2 * (rr x (e.1, f.2) + rr x (e.2, f.1) - rr x (e.1, f.1) - rr x (e.2, f.2)) / (2 * rr x e * rr x f) = p ^ 2 * (rr x (e.2, f.1) + rr x (e.1, f.2) - rr x (e.1, f.1) - rr x (e.2, f.2)) / (2 * rr x f * rr x e) -/ ring
    --> w : Ed → ℝ
    --> ⊢ 0 ≤ ∑ e, ∑ f, w e * w f * (p ^ 2 * cross (fun i j => rr x (i, j)) e f / (2 * rr x e * rr x f))
    · refine (div_nonneg (negType_space x fun e => w e * p / rr x e) zero_le_two).trans_eq ?_
      --> ⊢ (∑ e, ∑ f, w e * p / rr x e * (w f * p / rr x f) * cross (fun i j => ‖x i - x j‖) e f) / 2 = …
      simp only [sum_div, rr]
      --> ⊢ ∑ x_1, ∑ i, w x_1 * p / ‖x x_1.1 - x x_1.2‖ * (w i * p / ‖x i.1 - x i.2‖) * cross (fun i j => ‖x i - x j‖) x_1 i / 2 = ∑ e, ∑ f, w e * w f * (p ^ 2 * cross (fun i j => ‖x i - x j‖) e f / (2 * ‖x e.1 - x e.2‖ * ‖x f.1 - x f.2‖))
      exact sum_congr rfl fun e _ => sum_congr rfl fun f _ => by ring
  anti c i j f hc h := by
    --> ⊢ (pt x p s).K c (j, i) f = -(pt x p s).K c (i, j) f
    simp only [pt, hc, if_false]
    --> ⊢ (if c = 1 then ⟪vec x p s (j, i), vec x p s f⟫ else p ^ 2 * cross (fun i j => rr x (i, j)) (j, i) f / (2 * rr x (j, i) * rr x f)) = -if c = 1 then ⟪vec x p s (i, j), vec x p s f⟫ else p ^ 2 * cross (fun i j => rr x (i, j)) (i, j) f / (2 * rr x (i, j) * rr x f)
    split_ifs
    --> h✝ : c = 1  ⊢ ⟪vec x p s (j, i), vec x p s f⟫ = -⟪vec x p s (i, j), vec x p s f⟫
    · rw [← inner_neg_left]; congr 1
      --> ⊢ vec x p s (j, i) = -vec x p s (i, j)
      simp only [vec, h, h.symm, if_false, nn, rr_swap x i j]; /-> ⊢ p • (rr x (i, j))⁻¹ • (x j - x i) = -(p • (rr x (i, j))⁻¹ • (x i - x j)) -/ module
    --> h✝ : ¬c = 1  ⊢ … = -(… / (2 * rr x (i, j) * rr x f))
    · simp only [cross, rr_swap x i j]; /-> ⊢ p ^ 2 * (rr x (j, f.2) + rr x (i, f.1) - rr x (j, f.1) - rr x (i, f.2)) / (2 * rr x (i, j) * rr x f) = -(p ^ 2 * (rr x (i, f.2) + rr x (j, f.1) - rr x (i, f.1) - rr x (j, f.2)) / (2 * rr x (i, j) * rr x f)) -/ ring
  zero _ _ := rfl
  unit e h := by
    --> ⊢ (pt x p s).K 1 e e = (pt x p s).one
    simp only [pt, vec, h, if_false, real_inner_smul_left, real_inner_smul_right, nn_self hx h]; /-> ⊢ (if 1 = 0 then p ^ 2 else if True then p * (p * 1) else p ^ 2 * cross (fun i j => rr x (i, j)) e e / (2 * rr x e * rr x e)) = p ^ 2 -/ simp [sq]
  nil e h := by simp [pt, rr, h]
  r1 j k h := by
    --> ⊢ (1 - (pt x p s).z (j, k)) * (pt x p s).K 2 (j, k) (j, k) = (1 + (pt x p s).z (j, k)) * (pt x p s).one
    have := rr_pos hx h
    --> this : 0 < rr x (j, k)
    simp [pt, zz, cross, rr_diag, rr_swap x j k]; field_simp; /-> ⊢ (1 + rr x (j, k) - (1 - rr x (j, k))) * p ^ 2 * (1 + 1) = rr x (j, k) * p ^ 2 * 2 * (1 + rr x (j, k) + (1 - rr x (j, k))) -/ ring
  r2 i j k a b c := by
    --> ⊢ 2 * (1 - (pt x p s).z (i, k)) * (1 + (pt x p s).z (j, k)) * (pt x p s).K 2 (i, j) (i, k) = (1 + (pt x p s).z (i, k)) * (1 + (pt x p s).z (j, k)) * (pt x p s).one + 2 * ((pt x p s).z (j, k) - (pt x p s).z (i, k)) * (pt x p s).K 2 (i, j) (i, j)
    have := rr_pos hx a; have := rr_pos hx b; have := rr_pos hx c
    --> this✝¹ : 0 < rr x (i, j);  this✝ : 0 < rr x (i, k);  this : 0 < rr x (j, k)
    simp [pt, zz, cross, rr_diag, rr_swap x i j]; field_simp; /-> ⊢ (1 + rr x (i, k) - (1 - rr x (i, k))) * (1 + rr x (j, k) + (1 - rr x (j, k))) * p ^ 2 * (rr x (i, k) + rr x (i, j) - rr x (j, k)) = rr x (i, k) * p ^ 2 * ((1 + rr x (j, k) + (1 - rr x (j, k))) * rr x (i, j) * (1 + rr x (i, k) + (1 - rr x (i, k))) + ((1 + rr x (i, k)) * (1 - rr x (j, k)) - (1 - rr x (i, k)) * (1 + rr x (j, k))) * (1 + 1)) -/ ring
  r3 i j k a b c := by
    --> ⊢ (1 + (pt x p s).z (j, k)) * ((pt x p s).one - (pt x p s).K 1 (i, j) (i, k)) = (1 - (pt x p s).z (j, k)) * ((pt x p s).K 2 (j, i) (j, k) + (pt x p s).K 2 (k, i) (k, j) - (pt x p s).K 2 (i, j) (i, k))
    have := rr_pos hx a; have := rr_pos hx b; have := rr_pos hx c
    --> this✝¹ : 0 < rr x (i, j);  this✝ : 0 < rr x (i, k);  this : 0 < rr x (j, k)
    simp [pt, zz, cross, vec, a, b, real_inner_smul_left, real_inner_smul_right, nn_inner, rr_diag,
      rr_swap x i j, rr_swap x i k, rr_swap x j k]
    field_simp; /-> ⊢ rr x (j, k) * (1 + rr x (j, k) + (1 - rr x (j, k))) * p ^ 2 * (rr x (i, j) * rr x (i, k) * 2 - (rr x (i, j) ^ 2 + rr x (i, k) ^ 2 - rr x (j, k) ^ 2)) = p ^ 2 * (1 + rr x (j, k) - (1 - rr x (j, k))) * (rr x (i, k) * (rr x (j, k) + rr x (i, j) - rr x (i, k)) + rr x (i, j) * (rr x (j, k) + rr x (i, k) - rr x (i, j)) - rr x (j, k) * (rr x (i, k) + rr x (i, j) - rr x (j, k))) -/ ring

def gz (x : Conf) (i : I) (e : Ed) : Space := (-dir i e / 2 * (1 + zz x e) ^ 2) • nn x e

/-- The gradient of a monomial. -/
def gZ (x : Conf) (i : I) : List Ed → Space
  | [] => 0
  | e :: l => ZZ x l • gz x i e + zz x e • gZ x i l

lemma pt_Z (x p s l) : (pt x p s).Z l = ZZ x l := rfl

lemma pt_grad (x p s i f l) : (pt x p s).grad i f l = p * ⟪gZ x i l, vec x p s f⟫ := by
  induction l with
  --> ⊢ (pt x p s).grad i f [] = p * ⟪gZ x i [], vec x p s f⟫
  | nil => simp [Pt.grad, gZ]
  | cons e l ih =>
    --> e : Ed;  ih : (pt x p s).grad i f l = p * ⟪gZ x i l, vec x p s f⟫
    --> ⊢ (pt x p s).grad i f (e :: l) = p * ⟪gZ x i (e :: l), vec x p s f⟫
    rw [Pt.grad, ih, pt_Z]
    --> ⊢ -dir i e / 2 * (1 + (pt x p s).z e) ^ 2 * (pt x p s).K 1 e f * ZZ x l + (pt x p s).z e * (p * ⟪gZ x i l, vec x p s f⟫) = p * ⟪gZ x i (e :: l), vec x p s f⟫
    simp only [gZ, gz, inner_add_left, real_inner_smul_left, pt, one_ne_zero, if_false, if_true]
    --> ⊢ -dir i e / 2 * (1 + zz x e) ^ 2 * ⟪vec x p s e, vec x p s f⟫ * ZZ x l + zz x e * (p * ⟪gZ x i l, vec x p s f⟫) = p * (ZZ x l * (-dir i e / 2 * (1 + zz x e) ^ 2 * ⟪nn x e, vec x p s f⟫) + zz x e * ⟪gZ x i l, vec x p s f⟫)
    by_cases h : e.1 = e.2
    --> h : e.1 = e.2
    · simp only [dir, h]; /-> ⊢ -((if i = e.2 then 1 else 0) - if i = e.2 then 1 else 0) / 2 * (1 + zz x e) ^ 2 * ⟪vec x p s e, vec x p s f⟫ * ZZ x l + … = p * (ZZ x l * (-((if i = e.2 then 1 else 0) - if i = e.2 then 1 else 0) / 2 * (1 + zz x e) ^ 2 * ⟪nn x e, vec x p s f⟫) + zz x e * ⟪gZ x i l, vec x p s f⟫) -/ ring
    --> h : ¬e.1 = e.2
    · rw [show vec x p s e = p • nn x e from if_neg h, real_inner_smul_left]; /-> ⊢ -dir i e / 2 * (1 + zz x e) ^ 2 * (p * ⟪nn x e, vec x p s f⟫) * ZZ x l + … = … -/ ring

lemma pt_ibp {x : Conf} (hx : Function.Injective x) (p s i l) {f : Ed} (h : f.1 ≠ f.2) :
    (pt x p s).ibp i f l = ⟪ZZ x l • (2 * p) • s i + p ^ 2 • gZ x i l, nn x f⟫ + 2 * dir i f * (p ^ 2 * ZZ x l / rr x f) := by
  have := rr_pos hx h
  --> this : 0 < rr x (f.1, f.2)
  rw [Pt.ibp, pt_grad, pt_Z]
  --> ⊢ (2 * (pt x p s).K 1 (i, i) f + 2 * dir i f * (pt x p s).K 2 f f) * ZZ x l + p * ⟪gZ x i l, vec x p s f⟫ = …
  simp [pt, vec, h, cross, rr_diag, rr_swap x f.1 f.2, inner_add_left, real_inner_smul_left, real_inner_smul_right]
  --> ⊢ (2 * (p * ⟪s i, nn x f⟫) + 2 * dir i f * (p ^ 2 * (rr x f + rr x f) / (2 * rr x f * rr x f))) * ZZ x l + p * (p * ⟪gZ x i l, nn x f⟫) = ZZ x l * (2 * p * ⟪s i, nn x f⟫) + p ^ 2 * ⟪gZ x i l, nn x f⟫ + …
  field_simp; /-> ⊢ p * ((2 * ⟪s i, nn x f⟫ * rr x f + p * dir i f * (1 + 1)) * ZZ x l + p * rr x f * ⟪gZ x i l, nn x f⟫) = p * (rr x f * (2 * ⟪s i, nn x f⟫ * ZZ x l + p * ⟪gZ x i l, nn x f⟫) + 2 * p * dir i f * ZZ x l) -/ ring

def UU (γ : I → I → ℕ → ℝ) (x : Conf) (p : ℝ) (s : Conf) (i : I) : Space :=
  ∑ j, (pt x p s).coef γ i j • vec x p s (i, j)

lemma pt_motion (x p s γ i l) : (pt x p s).motion γ i l =
    (‖s i‖ ^ 2 - ‖UU γ x p s i‖ ^ 2) * ZZ x l + p * ⟪gZ x i l, s i + UU γ x p s i⟫ := by
  have k (e f) : (pt x p s).K 1 e f = ⟪vec x p s e, vec x p s f⟫ := rfl
  have u (v) : ∑ j, (pt x p s).coef γ i j * ⟪v, vec x p s (i, j)⟫ = ⟪UU γ x p s i, v⟫ := by
    rw [real_inner_comm]; /-> ⊢ ∑ j, (pt x p s).coef γ i j * ⟪v, vec x p s (i, j)⟫ = ⟪v, UU γ x p s i⟫ -/ simp only [UU, inner_sum, real_inner_smul_right]
  simp only [Pt.motion, k, pt_grad, pt_Z, mul_left_comm _ p, ← mul_sum, u, show vec x p s (i, i) = s i from if_pos rfl,
    real_inner_self_eq_norm_sq, inner_add_right, real_inner_comm (gZ x i l) (UU _ _ _ _ _)]
  --> ⊢ … + p * ⟪gZ x i l, s i⟫ + p * ⟪gZ x i l, UU γ x p s i⟫ = (‖s i‖ ^ 2 - ‖UU γ x p s i‖ ^ 2) * ZZ x l + p * (⟪gZ x i l, s i⟫ + ⟪gZ x i l, UU γ x p s i⟫)
  ring

lemma pt_form (x p s γ κ v E l) : (pt x p s).form γ κ v E l =
    (∑ i, κ i * (‖s i‖ ^ 2 - ‖UU γ x p s i‖ ^ 2) + (∑ i, ∑ j, v i j / rr x (i, j) - E) * p ^ 2) * ZZ x l
      + ∑ i, κ i * p * ⟪gZ x i l, s i + UU γ x p s i⟫ := by
  have this (i j) : v i j * (pt x p s).K 2 (i, j) (i, j) = v i j / rr x (i, j) * p ^ 2 := by
    by_cases h : rr x (i, j) = 0 <;> simp [pt, cross, rr_diag, rr_swap x i j, h]
    --> h : ¬rr x (i, j) = 0
    --> ⊢ v i j * (p ^ 2 * (rr x (i, j) + rr x (i, j)) / (2 * rr x (i, j) * rr x (i, j))) = v i j / rr x (i, j) * p ^ 2
    field_simp; /-> ⊢ v i j * p ^ 2 * (1 + 1) = v i j * p ^ 2 * 2 -/ ring
  simp only [Pt.form, pt_motion, pt_Z, this, mul_add, ← mul_assoc, sum_add_distrib, ← sum_mul, sum_sub_distrib]
  --> ⊢ ((∑ i, ∑ i_1, v i i_1 / rr x (i, i_1)) * p ^ 2 - (∑ i, E / 6) * (pt x p s).one) * ZZ x l + ((∑ i, …) * ZZ x l + ∑ x_1, κ x_1 * p * ⟪gZ x x_1 l, s x_1 + UU γ x p s x_1⟫) = (∑ i, κ i * (‖s i‖ ^ 2 - ‖UU γ x p s i‖ ^ 2) + …) * ZZ x l + …
  simp [pt, -mul_eq_mul_right_iff]; /-> ⊢ (… - 6 * (E / 6) * p ^ 2) * ZZ x l + … = … -/ ring

end Geometry

/-! ## Integration by parts -/

section Calculus

/-- Bounded and measurable. -/
abbrev Bdd {E : Type} [NormedAddCommGroup E] (f : Conf → E) : Prop := MemLp f ⊤ volume

lemma bdd_of {E : Type} [NormedAddCommGroup E] {f : Conf → E} (hm : AEStronglyMeasurable f volume) (C : ℝ)
    (h : ∀ x, ‖f x‖ ≤ C) : Bdd f := memLp_top_of_bound hm C (.of_forall h)

lemma bdd_smul {E : Type} [NormedAddCommGroup E] [NormedSpace ℝ E] {f : Conf → ℝ} {g : Conf → E}
    (hf : Bdd f) (hg : Bdd g) : Bdd fun x => f x • g x := hg.smul hf
lemma bdd_mul {f g : Conf → ℝ} (hf : Bdd f) (hg : Bdd g) : Bdd fun x => f x * g x := bdd_smul hf hg
lemma bdd_coord {g : Conf → Space} (hg : Bdd g) (c) : Bdd fun x => g x c :=
  (EuclideanSpace.proj (𝕜 := ℝ) c).comp_memLp' hg
lemma bdd_zz (e) : Bdd (zz · e) :=
  bdd_of (Measurable.aestronglyMeasurable (by unfold zz rr; fun_prop)) 1 (zz_abs · e)
lemma bdd_nn (e) : Bdd (nn · e) :=
  bdd_of (Measurable.aestronglyMeasurable (by unfold nn rr; fun_prop)) 1 (nn_le · e)

lemma ae_generic : ∀ᵐ x : Conf, ∀ c, Function.Injective fun i => x i c := by
  simp only [Function.Injective, ae_all_iff]
  --> ⊢ ∀ (i : Fin 3) (i_1 i_2 : I), ∀ᵐ (a : Conf), (a i_1).ofLp i = (a i_2).ofLp i → i_1 = i_2
  intro c i j
  --> c : Fin 3;  i j : I  ⊢ ∀ᵐ (a : Conf), (a i).ofLp c = (a j).ofLp c → i = j
  by_cases h : i = j
  --> h : i = j
  · simp [h]
  --> h : ¬i = j
  let L : Conf →ₗ[ℝ] ℝ := ⟨⟨fun x => x i c - x j c, fun _ _ => by simp; ring⟩, fun _ _ => by simp; /-> x✝¹ : ℝ;  x✝ : Conf  ⊢ x✝¹ * (x✝ i).ofLp c - x✝¹ * (x✝ j).ofLp c = x✝¹ * ((x✝ i).ofLp c - (x✝ j).ofLp c) -/ ring⟩
  have := Measure.addHaar_submodule volume (LinearMap.ker L) fun e => by
    --> e : L.ker = ⊤  ⊢ False
    have : L (Pi.single i (EuclideanSpace.single c 1)) = 0 := by rw [LinearMap.ker_eq_top.1 e]; /-> ⊢ 0 (Pi.single i (EuclideanSpace.single c 1)) = 0 -/ rfl
    simp [L, Ne.symm h] at this
  --> this : volume ↑L.ker = 0
  filter_upwards [measure_eq_zero_iff_ae_notMem.1 this] with x hx e
  --> x : Conf;  hx : x ∉ ↑L.ker;  e : (x i).ofLp c = (x j).ofLp c
  exact (hx (by simp [L, e])).elim

lemma ae_injective : ∀ᵐ x : Conf, Function.Injective x :=
  ae_generic.mono fun _ h _ _ e => h 0 (congrArg (· 0) e)

lemma integrable_of_bdd {f : Conf → ℝ} (hf : Bdd f) (hs : HasCompactSupport f) : Integrable f :=
  (integrableOn_iff_integrable_of_support_subset (subset_tsupport f)).1
    ((hf.locallyIntegrable le_top).integrableOn_isCompact hs)

/-- A linear involution preserves volume. -/
lemma preserving_of_involutive (L : Conf →ₗ[ℝ] Conf) (h : ∀ x, L (L x) = x) :
    MeasurePreserving L volume volume ∧ MeasurableEmbedding L := by
  have m := L.continuous_of_finiteDimensional.measurable
  --> m : Measurable ⇑L
  have d : L.det * L.det = 1 := by rw [← LinearMap.det_comp, show L ∘ₗ L = .id from LinearMap.ext h, LinearMap.det_id]
  refine ⟨⟨m, ?_⟩, (MeasurableEquiv.ofInvolutive L h m).measurableEmbedding⟩
  --> ⊢ Measure.map (⇑L) volume = volume
  rw [Measure.map_linearMap_addHaar_eq_smul_addHaar _ (left_ne_zero_of_mul_eq_one d)]
  --> ⊢ ENNReal.ofReal |(LinearMap.det L)⁻¹| • volume = volume
  rcases mul_self_eq_one_iff.1 d with e | e <;> simp [e]

lemma integrable_div_rr {f : Conf → ℝ} (hf : Bdd f) (hs : HasCompactSupport f) (e) :
    Integrable fun x => f x / rr x e := by
  obtain ⟨i, j⟩ := e
  --> i j : I  ⊢ Integrable (fun x => f x / rr x (i, j)) volume
  by_cases h : j = i
  --> h : j = i
  · simp [h, rr_diag]
  --> h : ¬j = i
  let L : Conf →ₗ[ℝ] Conf := .pi fun k => if k = i then .proj j - .proj i else .proj k
  have hL (x k) : L x k = if k = i then x j - x i else x k := by
    by_cases a : k = i <;> simp [L, a]
  obtain ⟨mp, em⟩ := preserving_of_involutive L fun x => funext fun k => by
    --> x : Conf;  k : I  ⊢ L (L x) k = x k
    by_cases a : k = i <;> simp [hL, a, h]
  --> mp : MeasurePreserving (⇑L) volume volume;  em : MeasurableEmbedding ⇑L
  obtain ⟨R, hR⟩ := (hs.isCompact.image L.continuous_of_finiteDimensional).isBounded.subset_ball 0
  --> R : ℝ;  hR : ⇑L '' tsupport f ⊆ Metric.ball 0 R
  let g (k : I) : Space → ℝ := (Metric.ball 0 R).indicator fun v => if k = i then ‖v‖⁻¹ else 1
  have hg (k) : Integrable (g k) := by
    rw [integrable_indicator_iff measurableSet_ball]
    --> ⊢ IntegrableOn (fun v => if k = i then ‖v‖⁻¹ else 1) (Metric.ball 0 R) volume
    split_ifs
    --> h✝ : k = i  ⊢ IntegrableOn (fun v => ‖v‖⁻¹) (Metric.ball 0 R) volume
    · exact integrableOn_ball_of_norm_le_rpow (C := 1) (α := 1) (by simp) (by simp)
        (.of_forall fun v => by simp [Real.rpow_neg_one]) (Measurable.aestronglyMeasurable (by fun_prop))
    --> h✝ : ¬k = i  ⊢ IntegrableOn (fun v => 1) (Metric.ball 0 R) volume
    · exact integrableOn_const measure_ball_lt_top.ne
  refine (((mp.integrable_comp_emb em).2 (Integrable.fintype_prod hg)).mul_of_top_right hf).congr (.of_forall fun x => ?_)
  --> x : Conf  ⊢ (f * (fun x => ∏ i, g i (x i)) ∘ ⇑L) x = (fun x => f x / rr x (i, j)) x
  by_cases z : f x = 0
  --> z : f x = 0
  · simp [z]
  --> z : ¬f x = 0
  have this (k) : L x k ∈ Metric.ball 0 R := mem_ball_zero_iff.2
    ((norm_le_pi_norm _ k).trans_lt (mem_ball_zero_iff.1 (hR ⟨x, subset_tsupport _ z, rfl⟩)))
  simp only [Pi.mul_apply, Function.comp_apply, g, Set.indicator_of_mem (this _)]
  --> ⊢ (f x * ∏ x_1, if x_1 = i then ‖L x x_1‖⁻¹ else 1) = f x / rr x (i, j)
  simp [hL, rr, norm_sub_rev, div_eq_mul_inv]

lemma integral_deriv_eq_zero {H H' : Conf → ℝ} (v : Conf) (hH : Integrable H) (hH' : Integrable H')
    (hd : ∀ᵐ x : Conf, ∀ t : ℝ, HasDerivAt (fun s : ℝ => H (x + t • v + s • v)) (H' (x + t • v)) 0) :
    ∫ x, H' x = 0 := by
  let μ : Measure ℝ := volume.restrict (Set.Ioc 0 1)
  have mp : MeasurePreserving (fun p : ℝ × Conf => (p.1, p.2 + p.1 • v)) (μ.prod volume) (μ.prod volume) :=
    (MeasurePreserving.id μ).skew_product (g := fun t x => x + t • v) (by fun_prop)
      (.of_forall fun t => map_add_right_eq_self _ _)
  have hi : Integrable (Function.uncurry fun (t : ℝ) x => H' (x + t • v)) (μ.prod volume) :=
    mp.integrable_comp_of_integrable (hH'.comp_snd μ)
  have := integral_integral_swap hi
  --> this : ∫ (x : ℝ), ∫ (y : Conf), H' (y + x • v) ∂μ = ∫ (y : Conf), ∫ (x : ℝ), H' (y + x • v) ∂μ
  simp only [integral_add_right_eq_self H', integral_const] at this
  --> this : μ.real Set.univ • ∫ (x : Conf), H' x ∂volume = ∫ (y : Conf), ∫ (x : ℝ), H' (y + x • v) ∂μ
  rw [integral_congr_ae (f := fun x => ∫ t, H' (x + t • v) ∂μ) (g := fun x => H (x + v) - H x),
    integral_sub (hH.comp_add_right v) hH, integral_add_right_eq_self] at this
  --> this : μ.real Set.univ • ∫ (x : Conf), H' x ∂volume = (∫ (x : Conf), H x) - ∫ (a : Conf), H a
  · simpa [μ] using this
  --> ⊢ (fun x => ∫ (t : ℝ), H' (x + t • v) ∂μ) =ᵐ[volume] fun x => H (x + v) - H x
  filter_upwards [hd, hi.prod_left_ae] with x hx ix
  --> x : Conf;  hx : ∀ (t : ℝ), HasDerivAt (fun s => H (x + t • v + s • v)) (H' (x + t • v)) 0
  --> ix : Integrable (fun x_1 => Function.uncurry (fun t x => H' (x + t • v)) (x_1, x)) μ
  --> ⊢ ∫ (t : ℝ), H' (x + t • v) ∂μ = H (x + v) - H x
  rw [← intervalIntegral.integral_of_le zero_le_one,
    intervalIntegral.integral_eq_sub_of_hasDerivAt (f := fun t : ℝ => H (x + t • v)) (f' := fun t : ℝ => H' (x + t • v)) (fun t _ => ?_)
      ((intervalIntegrable_iff_integrableOn_Ioc_of_le zero_le_one).2 ix)]
  --> ⊢ H (x + 1 • v) - H (x + 0 • v) = H (x + v) - H x
  · simp
  --> t : ℝ;  x✝ : t ∈ Set.uIcc 0 1  ⊢ HasDerivAt (fun t => H (x + t • v)) (H' (x + t • v)) t
  have := HasDerivAt.comp_sub_const t t (by rw [sub_self]; /-> ⊢ HasDerivAt ?m.438 ?m.439 0 -/ exact hx t)
  --> this : HasDerivAt (fun x_1 => H (x + t • v + (x_1 - t) • v)) (H' (x + t • v)) t
  simpa [sub_smul] using this

/-- A bounded function with the bounded gradient `G` away from collisions. -/
structure Nice (F : Conf → ℝ) (G : Conf → Conf) : Prop where
  bdd : Bdd F
  grad : ∀ i, Bdd (G · i)
  deriv : ∀ x : Conf, Function.Injective x → ∀ i (v : Space),
    HasDerivAt (fun t : ℝ => F (x + t • (Pi.single i v : Conf))) ⟪G x i, v⟫ 0

lemma Nice.const (c : ℝ) : Nice (fun _ => c) fun _ _ => 0 :=
  ⟨memLp_top_const _, fun _ => memLp_top_const _, fun _ _ _ _ => by simpa using hasDerivAt_const _ _⟩

lemma Nice.mul {F G F' G'} (h : Nice F G) (h' : Nice F' G') :
    Nice (fun x => F x * F' x) fun x i => F' x • G x i + F x • G' x i :=
  ⟨bdd_mul h.bdd h'.bdd, fun i => (bdd_smul h'.bdd (h.grad i)).add (bdd_smul h.bdd (h'.grad i)), fun x hx i v =>
    ((h.deriv x hx i v).mul (h'.deriv x hx i v)).congr_deriv (by simp [inner_add_left, real_inner_smul_left]; /-> ⊢ ⟪G x i, v⟫ * F' x = F' x * ⟪G x i, v⟫ -/ ring)⟩

lemma Nice.sum {ι : Type} (s : Finset ι) (w : ι → ℝ) {F : ι → Conf → ℝ} {G : ι → Conf → Conf} (h : ∀ a, Nice (F a) (G a)) :
    Nice (fun x => ∑ a ∈ s, w a * F a x) fun x i => ∑ a ∈ s, w a • G a x i :=
  ⟨memLp_finsetSum _ fun a _ => (h a).bdd.const_mul _, fun i => memLp_finsetSum _ fun a _ => ((h a).grad i).const_smul (w a),
    fun x hx i v => (HasDerivAt.fun_sum fun a _ => ((h a).deriv x hx i v).const_mul (w a)).congr_deriv
      (by simp [sum_inner, real_inner_smul_left])⟩

lemma Nice.inv {F G} (h : Nice F G) {c : ℝ} (hc : 0 < c) (hF : ∀ x : Conf, Function.Injective x → c ≤ F x) :
    Nice (fun x => (F x)⁻¹) fun x i => (-((F x)⁻¹ * (F x)⁻¹)) • G x i := by
  have b : Bdd fun x => (F x)⁻¹ := memLp_top_of_bound h.bdd.aemeasurable.inv.aestronglyMeasurable c⁻¹
    (ae_injective.mono fun x hx => by rw [norm_inv]; /-> x : Conf;  hx : Function.Injective x  ⊢ ‖F x‖⁻¹ ≤ c⁻¹ -/ exact inv_anti₀ hc ((hF x hx).trans (le_abs_self _)))
  refine ⟨b, fun i => bdd_smul (bdd_mul b b).neg (h.grad i), fun x hx i v => ?_⟩
  --> x : Conf;  hx : Function.Injective x;  i : I;  v : Space
  --> ⊢ HasDerivAt (fun t => (F (x + t • Pi.single i v))⁻¹) ⟪-((F x)⁻¹ * (F x)⁻¹) • G x i, v⟫ 0
  exact ((h.deriv x hx i v).inv (by simpa using (hc.trans_le (hF x hx)).ne')).congr_deriv
    (by simp [real_inner_smul_left]; /-> ⊢ -⟪G x i, v⟫ / F x ^ 2 = -((F x)⁻¹ * (F x)⁻¹ * ⟪G x i, v⟫) -/ ring)

lemma deriv_diff (x : Conf) (i v) (e : Ed) :
    HasDerivAt (fun t : ℝ => (x + t • (Pi.single i v : Conf)) e.1 - (x + t • (Pi.single i v : Conf)) e.2) (dir i e • v) 0 := by
  have this (k) := ((hasDerivAt_id (0 : ℝ)).smul_const ((Pi.single i v : Conf) k)).const_add (x k)
  --> this : ∀ (k : I), HasDerivAt (fun x_1 => x k + id x_1 • Pi.single i v k) (1 • Pi.single i v k) 0
  exact ((this e.1).sub (this e.2)).congr_deriv (by simp [dir, sub_smul, Pi.single_apply, eq_comm])

lemma deriv_rr {x : Conf} (hx : Function.Injective x) (i v) (e : Ed) :
    HasDerivAt (fun t : ℝ => rr (x + t • (Pi.single i v : Conf)) e) (dir i e * ⟪nn x e, v⟫) 0 := by
  by_cases h : e.1 = e.2
  --> h : e.1 = e.2
  · simpa [rr, dir, h] using hasDerivAt_const _ _
  --> h : ¬e.1 = e.2
  have p : x e.1 - x e.2 ≠ 0 := sub_ne_zero.2 (hx.ne h)
  have := (deriv_diff x i v e).norm_sq.sqrt (by simpa using p)
  --> this : HasDerivAt (fun y => √(‖(x + y • Pi.single i v) e.1 - (x + y • Pi.single i v) e.2‖ ^ 2)) (2 * ⟪(x + 0 • Pi.single i v) e.1 - (x + 0 • Pi.single i v) e.2, dir i e • v⟫ / (2 * √(‖(x + 0 • Pi.single i v) e.1 - (x + 0 • Pi.single i v) e.2‖ ^ 2))) 0
  simp only [Real.sqrt_sq (norm_nonneg _), zero_smul, add_zero] at this
  --> this : HasDerivAt (fun y => …) (2 * ⟪x e.1 - x e.2, dir i e • v⟫ / (2 * ‖x e.1 - x e.2‖)) 0
  exact this.congr_deriv (by simp only [nn, rr, real_inner_smul_left, real_inner_smul_right]; /-> ⊢ 2 * (dir i e * ⟪x e.1 - x e.2, v⟫) / (2 * ‖x e.1 - x e.2‖) = dir i e * (‖x e.1 - x e.2‖⁻¹ * ⟪x e.1 - x e.2, v⟫) -/ ring)

lemma nice_ZZ (l) : Nice (ZZ · l) fun x i => gZ x i l := by
  induction l with
  --> ⊢ Nice (fun x => ZZ x []) fun x i => gZ x i []
  | nil => exact Nice.const 1
  | cons e l ih =>
    --> e : Ed;  ih : Nice (fun x => ZZ x l) fun x i => gZ x i l
    --> ⊢ Nice (fun x => ZZ x (e :: l)) fun x i => gZ x i (e :: l)
    refine Nice.mul (F := (zz · e)) (G := fun x i => gz x i e) ⟨bdd_zz e, fun i => ?_, fun x hx i v => ?_⟩ ih
    --> i : I  ⊢ Bdd fun x => gz x i e
    · have : Bdd fun x => 1 + zz x e := (memLp_top_const (1 : ℝ)).add (bdd_zz e)
      simp only [gz, sq]
      --> ⊢ Bdd fun x => (-dir i e / 2 * ((1 + zz x e) * (1 + zz x e))) • nn x e
      exact bdd_smul ((bdd_mul this this).const_mul _) (bdd_nn e)
    --> x : Conf;  hx : Function.Injective x;  i : I;  v : Space
    --> ⊢ HasDerivAt (fun t => zz (x + t • Pi.single i v) e) ⟪gz x i e, v⟫ 0
    · have d := deriv_rr hx i v e
      --> d : HasDerivAt (fun t => rr (x + t • Pi.single i v) e) (dir i e * ⟪nn x e, v⟫) 0
      have := rr_nonneg x e
      --> this : 0 ≤ rr x e
      refine ((d.const_sub 1).div (d.const_add 1) (by simp; positivity)).congr_deriv ?_
      --> ⊢ (-(dir i e * ⟪nn x e, v⟫) * (1 + rr (x + 0 • Pi.single i v) e) - (1 - rr (x + 0 • Pi.single i v) e) * (dir i e * ⟪nn x e, v⟫)) / (1 + rr (x + 0 • Pi.single i v) e) ^ 2 = ⟪gz x i e, v⟫
      simp only [gz, zz, real_inner_smul_left, zero_smul, add_zero]; field_simp; /-> ⊢ dir i e * ⟪nn x e, v⟫ * (-(1 + rr x e) - (1 - rr x e)) * 2 = -(dir i e * ⟪nn x e, v⟫ * (1 + rr x e + (1 - rr x e)) ^ 2) -/ ring

/-- The divergence of `F` times a unit vector integrates to zero. -/
lemma Nice.divergence {F G} (h : Nice F G) (sF : HasCompactSupport F) (i) (sG : HasCompactSupport (G · i))
    {e : Ed} (he : e.1 ≠ e.2) :
    Integrable (fun x => ⟪G x i, nn x e⟫ + 2 * dir i e * (F x / rr x e)) ∧
      ∫ x, (⟪G x i, nn x e⟫ + 2 * dir i e * (F x / rr x e)) = 0 := by
  let D (c : Fin 3) (x : Conf) : ℝ := G x i c * nn x e c + F x * (dir i e * (1 - nn x e c * nn x e c)) / rr x e
  have bn := bdd_coord (bdd_nn e)
  --> bn : ∀ (c : Fin 3), Bdd fun x => (nn x e).ofLp c
  have iD (c) : Integrable (D c) :=
    (integrable_of_bdd (bdd_mul (bdd_coord (h.grad i) c) (bn c)) (sG.comp_left (g := fun v : Space => v c) rfl).mul_right).add
      (integrable_div_rr (bdd_mul h.bdd (((memLp_top_const (1 : ℝ)).sub (bdd_mul (bn c) (bn c))).const_mul _)) sF.mul_right e)
  have zero (c) : ∫ x, D c x = 0 := by
    refine integral_deriv_eq_zero (Pi.single i (EuclideanSpace.single c 1))
      (integrable_of_bdd (bdd_mul h.bdd (bn c)) sF.mul_right) (iD c) (ae_generic.mono fun y hy t => ?_)
    --> y : Conf;  hy : ∀ (c : Fin 3), Function.Injective fun i => (y i).ofLp c;  t : ℝ
    --> ⊢ HasDerivAt (fun s => F (y + t • Pi.single i (EuclideanSpace.single c 1) + s • Pi.single i (EuclideanSpace.single c 1)) * (nn (y + t • Pi.single i (EuclideanSpace.single c 1) + s • Pi.single i (EuclideanSpace.single c 1)) e).ofLp c) (D c (y + t • Pi.single i (EuclideanSpace.single c 1))) 0
    have hx : Function.Injective (y + t • (Pi.single i (EuclideanSpace.single c 1) : Conf)) := by
      obtain ⟨d, hd⟩ := exists_ne c
      --> d : Fin 3;  hd : d ≠ c
      have this (a) : (y + t • (Pi.single i (EuclideanSpace.single c 1) : Conf)) a d = y a d := by
        by_cases ha : a = i <;> simp [ha, hd]
      exact fun a b q => hy d (by simp only [← this, q])
    generalize (y + t • (Pi.single i (EuclideanSpace.single c 1) : Conf)) = x at hx
    --> x : Conf;  hx : Function.Injective x
    --> ⊢ HasDerivAt (fun s => F (x + …) * (nn (x + …) e).ofLp c) (D c x) 0
    have pos : 0 < rr x e := rr_pos hx he
    have dn := (EuclideanSpace.proj (𝕜 := ℝ) c).hasFDerivAt.comp_hasDerivAt 0
      (((deriv_rr hx i (EuclideanSpace.single c 1) e).inv (by simpa using pos.ne')).smul (deriv_diff x i (EuclideanSpace.single c 1) e))
    refine ((h.deriv x hx i (EuclideanSpace.single c 1)).mul dn).congr_deriv ?_
    simp [D, nn, EuclideanSpace.inner_single_right]; field_simp; /-> ⊢ F x * dir i e * (rr x e ^ 2 + -((x e.1).ofLp c - (x e.2).ofLp c) ^ 2) = F x * dir i e * (rr x e ^ 2 - ((x e.1).ofLp c - (x e.2).ofLp c) ^ 2) -/ ring
  have eq : (fun x => ∑ c, D c x) =ᵐ[volume] fun x => ⟪G x i, nn x e⟫ + 2 * dir i e * (F x / rr x e) := by
    filter_upwards [ae_injective] with x hx
    --> x : Conf;  hx : Function.Injective x  ⊢ ∑ c, D c x = ⟪G x i, nn x e⟫ + 2 * dir i e * (F x / rr x e)
    have := nn_self hx he
    --> this : ⟪nn x e, nn x e⟫ = 1
    simp only [PiLp.inner_apply, Fin.sum_univ_three, D, RCLike.inner_apply, conj_trivial] at this ⊢
    --> this : (nn x e).ofLp 0 * (nn x e).ofLp 0 + (nn x e).ofLp 1 * (nn x e).ofLp 1 + (nn x e).ofLp 2 * (nn x e).ofLp 2 = 1
    --> ⊢ (long)
    linear_combination (-(F x * dir i e / rr x e)) * this
  refine ⟨(integrable_finsetSum _ fun c _ => iD c).congr eq, ?_⟩
  --> ⊢ ∫ (x : Conf), ⟪G x i, nn x e⟫ + 2 * dir i e * (F x / rr x e) = 0
  rw [← integral_congr_ae eq, integral_finsetSum _ fun c _ => iD c]
  --> ⊢ ∑ i, ∫ (a : Conf), D i a = 0
  simp [zero]

def nabla (φ : Conf → ℝ) (x : Conf) (i : I) : Space :=
  WithLp.toLp 2 fun k => fderiv ℝ φ x (Pi.single i (EuclideanSpace.single k 1))

lemma nabla_inner (φ x i v) : ⟪nabla φ x i, v⟫ = fderiv ℝ φ x (Pi.single i v) := by
  have : (Pi.single i v : Conf) = ∑ k, v k • Pi.single i (EuclideanSpace.single k 1) := by
    ext j c; /-> j : I;  c : Fin 3  ⊢ (Pi.single i v j).ofLp c = ((∑ k, v.ofLp k • Pi.single i (EuclideanSpace.single k 1)) j).ofLp c -/ by_cases h : j = i <;> simp [h, Pi.single_apply]
  rw [this]; /-> ⊢ ⟪nabla φ x i, v⟫ = (fderiv ℝ φ x) (∑ k, v.ofLp k • Pi.single i (EuclideanSpace.single k 1)) -/ simp [nabla, PiLp.inner_apply]

lemma nabla_support {φ} (hs : HasCompactSupport φ) (i) : HasCompactSupport (nabla φ · i) :=
  (hs.fderiv ℝ).comp_left (g := fun L : Conf →L[ℝ] ℝ => (WithLp.toLp 2 fun k => L (Pi.single i (EuclideanSpace.single k 1)) : Space)) rfl

lemma nabla_continuous {φ} (hφ : ContDiff ℝ (⊤ : ℕ∞) φ) (i) : Continuous (nabla φ · i) := by
  have := hφ.continuous_fderiv (by simp)
  --> this : Continuous (fderiv ℝ φ)
  unfold nabla; /-> ⊢ Continuous fun x => WithLp.toLp 2 fun k => (fderiv ℝ φ x) (Pi.single i (EuclideanSpace.single k 1)) -/ fun_prop

lemma nice_smooth {φ} (hφ : ContDiff ℝ (⊤ : ℕ∞) φ) (hs : HasCompactSupport φ) : Nice φ (nabla φ) :=
  ⟨hφ.continuous.memLp_of_hasCompactSupport hs, fun i => (nabla_continuous hφ i).memLp_of_hasCompactSupport (nabla_support hs i),
    fun x _ i v => nabla_inner φ x i v ▸ (hφ.differentiable (by simp) x).hasFDerivAt.hasLineDerivAt _⟩

/-- The pointwise inequality, applied to `φ / √f`, bounds the energy of `φ`. -/
theorem energy_nonneg {α β : Type} (A : Finset α) (B : Finset β) (w : α → ℝ) (l : α → List Ed)
    (η : β → ℝ) (who : β → I) (edge : β → Ed) (m : β → List Ed) (κ : I → ℝ) (v : I → I → ℝ) (γ : I → I → ℕ → ℝ) (E δ : ℝ)
    (hκ : ∀ i, 0 < κ i) (hγ : 0 < 1 - (∑ b ∈ range 3, γ 0 0 b) ^ 2) (hδ : 0 < δ) (hB : ∀ b ∈ B, (edge b).1 ≠ (edge b).2)
    (H : ∀ P : Pt, P.Ok → δ * P.K 1 (0, 0) (0, 0) ≤
      ∑ a ∈ A, w a * P.form γ κ v E (l a) + ∑ b ∈ B, η b * P.ibp (who b) (edge b) (m b))
    {φ} (hφ : ContDiff ℝ (⊤ : ℕ∞) φ) (hs : HasCompactSupport φ) :
    let D (x) := ∑ i, κ i * ‖nabla φ x i‖ ^ 2 + (∑ i, ∑ j, v i j / rr x (i, j) - E) * φ x ^ 2
    Integrable D ∧ 0 ≤ ∫ x, D x := by
  intro D
  --> D : Conf → ℝ  ⊢ Integrable D volume ∧ 0 ≤ ∫ (x : Conf), D x
  obtain ⟨f, g, nf, form⟩ : ∃ f g, Nice f g ∧ ∀ x p s, ∑ a ∈ A, w a * (pt x p s).form γ κ v E (l a) =
      (∑ i, κ i * (‖s i‖ ^ 2 - ‖UU γ x p s i‖ ^ 2) + (∑ i, ∑ j, v i j / rr x (i, j) - E) * p ^ 2) * f x
        + ∑ i, κ i * p * ⟪g x i, s i + UU γ x p s i⟫ := by
    refine ⟨_, _, Nice.sum A w fun a => nice_ZZ (l a), fun x p s => ?_⟩
    --> x : Conf;  p : ℝ;  s : Conf
    --> ⊢ … = … * ∑ a ∈ A, w a * ZZ x (l a) + ∑ i, κ i * p * ⟪∑ a ∈ A, w a • gZ x i (l a), s i + UU γ x p s i⟫
    simp only [pt_form, mul_add (w _), sum_add_distrib, mul_sum, sum_inner, real_inner_smul_left]
    --> ⊢ ∑ x_1 ∈ A, w x_1 * (… * ZZ x (l x_1)) + ∑ x_1 ∈ A, ∑ i, w x_1 * (κ i * p * ⟪gZ x i (l x_1), s i + UU γ x p s i⟫) = ∑ i ∈ A, (∑ i, κ i * (‖s i‖ ^ 2 - ‖UU γ x p s i‖ ^ 2) + (∑ i, ∑ j, v i j / rr x (i, j) - E) * p ^ 2) * (w i * ZZ x (l i)) + ∑ x_1, ∑ i ∈ A, κ x_1 * p * (w i * ⟪gZ x x_1 (l i), s x_1 + UU γ x p s x_1⟫)
    rw [sum_comm (s := A)]
    --> ⊢ … + ∑ y, ∑ x_1 ∈ A, w x_1 * (κ y * p * ⟪gZ x y (l x_1), s y + UU γ x p s y⟫) = …
    simp only [mul_left_comm (w _)]
  have low (x : Conf) (hx : Function.Injective x) : δ / (κ 0 * (1 - (∑ b ∈ range 3, γ 0 0 b) ^ 2)) ≤ f x := by
    obtain ⟨u, hu⟩ := exists_norm_eq Space zero_le_one
    --> u : Space;  hu : ‖u‖ = 1
    have := H _ (pt_ok hx 0 (Pi.single 0 u))
    --> this : δ * (pt x 0 (Pi.single 0 u)).K 1 (0, 0) (0, 0) ≤ ∑ a ∈ A, w a * (pt x 0 (Pi.single 0 u)).form γ κ v E (l a) + ∑ b ∈ B, η b * (pt x 0 (Pi.single 0 u)).ibp (who b) (edge b) (m b)
    have hU (s i) : UU γ x 0 s i = (∑ b ∈ range 3, γ i i b) • s i := by simp [UU, vec, Pt.coef, pt, zz, rr_diag]
    rw [form, sum_eq_zero (s := B) fun b hb => by simp [pt_ibp hx _ _ _ _ (hB b hb)],
      sum_eq_single (0 : I) (fun i _ hi => by simp [hi, hU]) (by simp)] at this
    --> this : … ≤ (κ 0 * (‖Pi.single 0 u 0‖ ^ 2 - ‖UU γ x 0 (Pi.single 0 u) 0‖ ^ 2) + (∑ i, ∑ j, v i j / rr x (i, j) - E) * 0 ^ 2) * f x + ∑ i, κ i * 0 * ⟪g x i, Pi.single 0 u i + UU γ x 0 (Pi.single 0 u) i⟫ + 0
    rw [div_le_iff₀' (mul_pos (hκ 0) hγ)]
    --> ⊢ δ ≤ κ 0 * (1 - (∑ b ∈ range 3, γ 0 0 b) ^ 2) * f x
    simpa [pt, vec, hu, hU, norm_smul] using this
  have nφ := nice_smooth hφ hs
  --> nφ : Nice φ (nabla φ)
  have nh := (nφ.mul nφ).mul (nf.inv (div_pos hδ (mul_pos (hκ 0) hγ)) low)
  --> nh : Nice (fun x => φ x * φ x * (f x)⁻¹) fun x i => (f x)⁻¹ • (φ x • nabla φ x i + φ x • nabla φ x i) + (φ x * φ x) • -((f x)⁻¹ * (f x)⁻¹) • g x i
  have div (b) (hb : b ∈ B) := (nh.mul (nice_ZZ (m b))).divergence hs.mul_right.mul_right.mul_right (who b)
    (hs.mono fun x hx z => hx (by simp [z])) (hB b hb)
  have iD : Integrable D := by
    refine (integrable_finsetSum _ fun i _ => Integrable.const_mul ?_ _).add ?_
    --> i : I;  x✝ : i ∈ univ  ⊢ Integrable (fun x => ‖nabla φ x i‖ ^ 2) volume
    · simp only [sq]
      --> ⊢ Integrable (fun x => ‖nabla φ x i‖ * ‖nabla φ x i‖) volume
      exact integrable_of_bdd (bdd_mul (nφ.grad i).norm (nφ.grad i).norm) (nabla_support hs i).norm.mul_right
    --> ⊢ Integrable (fun x => (∑ i, ∑ j, v i j / rr x (i, j) - E) * φ x ^ 2) volume
    · simp only [sub_mul, sum_mul, sq, div_mul_eq_mul_div, mul_div_assoc (v _ _)]
      --> ⊢ Integrable (fun x => ∑ x_1, ∑ x_2, v x_1 x_2 * (φ x * φ x / rr x (x_1, x_2)) - E * (φ x * φ x)) volume
      exact (integrable_finsetSum _ fun i _ => integrable_finsetSum _ fun j _ =>
        (integrable_div_rr (nφ.mul nφ).bdd hs.mul_right _).const_mul _).sub
          ((integrable_of_bdd (nφ.mul nφ).bdd hs.mul_right).const_mul _)
  refine ⟨iD, le_trans (le_of_eq ?_) (integral_mono_ae (integrable_finsetSum B fun b hb => (div b hb).1.const_mul (-η b)) iD ?_)⟩
  --> ⊢ 0 = ∫ (x : Conf), ∑ i ∈ B, -η i * (⟪ZZ x (m i) • ((f x)⁻¹ • (φ x • nabla φ x (who i) + φ x • nabla φ x (who i)) + (φ x * φ x) • -((f x)⁻¹ * (f x)⁻¹) • g x (who i)) + (φ x * φ x * (f x)⁻¹) • gZ x (who i) (m i), nn x (edge i)⟫ + 2 * dir (who i) (edge i) * (φ x * φ x * (f x)⁻¹ * ZZ x (m i) / rr x (edge i)))
  · rw [integral_finsetSum B fun b hb => (div b hb).1.const_mul (-η b)]
    --> ⊢ 0 = ∑ i ∈ B, ∫ (a : Conf), -η i * (⟪ZZ a (m i) • ((f a)⁻¹ • (φ a • nabla φ a (who i) + φ a • nabla φ a (who i)) + (φ a * φ a) • -((f a)⁻¹ * (f a)⁻¹) • g a (who i)) + (φ a * φ a * (f a)⁻¹) • gZ a (who i) (m i), nn a (edge i)⟫ + 2 * dir (who i) (edge i) * (φ a * φ a * (f a)⁻¹ * ZZ a (m i) / rr a (edge i)))
    exact (sum_eq_zero fun b hb => by rw [integral_const_mul, (div b hb).2, mul_zero]).symm
  --> ⊢ (fun a => ∑ i ∈ B, -η i * (⟪ZZ a (m i) • ((f a)⁻¹ • (φ a • nabla φ a (who i) + φ a • nabla φ a (who i)) + (φ a * φ a) • -((f a)⁻¹ * (f a)⁻¹) • g a (who i)) + (φ a * φ a * (f a)⁻¹) • gZ a (who i) (m i), nn a (edge i)⟫ + 2 * dir (who i) (edge i) * (φ a * φ a * (f a)⁻¹ * ZZ a (m i) / rr a (edge i)))) ≤ᵐ[volume] D
  filter_upwards [ae_injective] with x hx
  --> x : Conf;  hx : Function.Injective x
  --> ⊢ ∑ i ∈ B, -η i * (⟪ZZ x (m i) • ((f x)⁻¹ • (φ x • nabla φ x (who i) + φ x • nabla φ x (who i)) + (φ x * φ x) • -((f x)⁻¹ * (f x)⁻¹) • g x (who i)) + (φ x * φ x * (f x)⁻¹) • gZ x (who i) (m i), nn x (edge i)⟫ + 2 * dir (who i) (edge i) * (φ x * φ x * (f x)⁻¹ * ZZ x (m i) / rr x (edge i))) ≤ D x
  have pos : 0 < f x := (div_pos hδ (mul_pos (hκ 0) hγ)).trans_le (low x hx)
  let s (i) : Space := nabla φ x i - (φ x / (2 * f x)) • g x i
  have key := (mul_nonneg hδ.le ((pt_ok hx (φ x) s).nonneg _ _)).trans (H _ (pt_ok hx (φ x) s))
  --> key : 0 ≤ ∑ a ∈ A, w a * (pt x (φ x) s).form γ κ v E (l a) + ∑ b ∈ B, η b * (pt x (φ x) s).ibp (who b) (edge b) (m b)
  rw [form] at key
  --> key : 0 ≤ (∑ i, κ i * (‖s i‖ ^ 2 - ‖UU γ x (φ x) s i‖ ^ 2) + (∑ i, ∑ j, v i j / rr x (i, j) - E) * φ x ^ 2) * f x + ∑ i, κ i * φ x * ⟪g x i, s i + UU γ x (φ x) s i⟫ + …
  generalize UU γ x (φ x) s = U at key
  --> U : I → Space
  --> key : 0 ≤ (∑ i, κ i * (‖s i‖ ^ 2 - ‖U i‖ ^ 2) + …) * f x + ∑ i, κ i * φ x * ⟪g x i, s i + U i⟫ + …
  have kin : (∑ i, κ i * (‖s i‖ ^ 2 - ‖U i‖ ^ 2)) * f x + ∑ i, κ i * φ x * ⟪g x i, s i + U i⟫
      ≤ (∑ i, κ i * ‖nabla φ x i‖ ^ 2) * f x := by
    simp only [sum_mul, ← sum_add_distrib]
    --> ⊢ ∑ x_1, (κ x_1 * (‖s x_1‖ ^ 2 - ‖U x_1‖ ^ 2) * f x + κ x_1 * φ x * ⟪g x x_1, s x_1 + U x_1⟫) ≤ ∑ i, κ i * ‖nabla φ x i‖ ^ 2 * f x
    refine sum_le_sum fun i _ => ?_
    --> i : I;  x✝ : i ∈ univ
    --> ⊢ κ i * (‖s i‖ ^ 2 - ‖U i‖ ^ 2) * f x + κ i * φ x * ⟪g x i, s i + U i⟫ ≤ κ i * ‖nabla φ x i‖ ^ 2 * f x
    have := hκ i
    --> this : 0 < κ i
    refine le_of_eq_of_le ?_ (sub_le_self _ (by positivity : 0 ≤ κ i * f x * ‖U i - (φ x / (2 * f x)) • g x i‖ ^ 2))
    --> ⊢ … = κ i * ‖nabla φ x i‖ ^ 2 * f x - κ i * f x * ‖U i - (φ x / (2 * f x)) • g x i‖ ^ 2
    simp only [← real_inner_self_eq_norm_sq, s, inner_add_left, inner_add_right, inner_sub_left, inner_sub_right, real_inner_smul_left,
      real_inner_smul_right, real_inner_comm (g x i) (nabla φ x i), real_inner_comm (g x i) (U i)]
    field_simp; ring
  refine le_of_eq_of_le (b := -(∑ b ∈ B, η b * (pt x (φ x) s).ibp (who b) (edge b) (m b)) / f x) ?_ ?_
  --> ⊢ … = (-∑ b ∈ B, η b * (pt x (φ x) s).ibp (who b) (edge b) (m b)) / f x
  · rw [← sum_neg_distrib, sum_div]
    --> ⊢ … = ∑ i ∈ B, -(η i * (pt x (φ x) s).ibp (who i) (edge i) (m i)) / f x
    refine sum_congr rfl fun b hb => ?_
    --> b : β;  hb : b ∈ B
    --> ⊢ -η b * (⟪ZZ x (m b) • ((f x)⁻¹ • (φ x • nabla φ x (who b) + φ x • nabla φ x (who b)) + (φ x * φ x) • -((f x)⁻¹ * (f x)⁻¹) • g x (who b)) + (φ x * φ x * (f x)⁻¹) • gZ x (who b) (m b), nn x (edge b)⟫ + 2 * dir (who b) (edge b) * (φ x * φ x * (f x)⁻¹ * ZZ x (m b) / rr x (edge b))) = -(η b * (pt x (φ x) s).ibp (who b) (edge b) (m b)) / f x
    simp only [pt_ibp hx _ _ _ _ (hB b hb), s, inner_add_left, inner_sub_left, real_inner_smul_left]
    field_simp; ring
  --> ⊢ (-∑ b ∈ B, η b * (pt x (φ x) s).ibp (who b) (edge b) (m b)) / f x ≤ D x
  · rw [div_le_iff₀ pos]; simp only [D]; /-> ⊢ -… ≤ (∑ i, κ i * ‖nabla φ x i‖ ^ 2 + (∑ i, ∑ j, v i j / rr x (i, j) - E) * φ x ^ 2) * f x -/ linarith

end Calculus

/-! ## The lower bound -/

section Lower
open Numerics

lemma mass_eq : (fun i : Fin bosons => if i.val % 2 = 0 then positiveMass else 1) = fun i : I => mass i := by
  ext i
  --> i : Fin bosons  ⊢ (if ↑i % 2 = 0 then positiveMass else 1) = mass ↑i
  by_cases h : i.val % 2 = 0 <;> norm_num [mass, species, heavy, positiveMass, h]

lemma mass_pos (i) : 0 < mass i := by unfold mass heavy; /-> ⊢ 0 < if species i = 0 then 1 else 1 -/ split_ifs <;> norm_num
lemma scale_pos : 0 < scale := by norm_num [scale]

lemma kinetic_eq (m : I → ℝ) (ψ x) : kinetic m ψ x = ∑ i, ‖nabla ψ x i‖ ^ 2 / (2 * m i) := by
  simp only [kinetic, EuclideanSpace.norm_sq_eq, nabla, Real.norm_eq_abs, sq_abs, sum_div]

lemma potential_eq (x : Conf) :
    potential (fun i : I => (-1) ^ i.val) x = scale * ∑ i, ∑ j, potAt i j / rr x (i, j) := by
  have := scale_pos
  --> this : 0 < scale
  have h : potential (fun i : I => (-1) ^ i.val) x = ∑ i : I, ∑ j : I, if j < i then (-1) ^ i.val * (-1) ^ j.val / rr x (i, j) else 0 := by
    simp only [← sum_filter, filter_gt_eq_Iio]; /-> ⊢ potential (fun i => (-1) ^ ↑i) x = ∑ x_1, ∑ x_2 < x_1, (-1) ^ ↑x_1 * (-1) ^ ↑x_2 / rr x (x_1, x_2) -/ rfl
  rw [← add_self_div_two (potential _ x)]
  --> ⊢ (potential (fun i => (-1) ^ ↑i) x + potential (fun i => (-1) ^ ↑i) x) / 2 = …
  nth_rw 2 [h.trans sum_comm]
  --> ⊢ (potential (fun i => (-1) ^ ↑i) x + ∑ y, ∑ x_1, if y < x_1 then (-1) ^ ↑x_1 * (-1) ^ ↑y / rr x (x_1, y) else 0) / 2 = …
  simp only [h, ← sum_add_distrib, sum_div, mul_sum]
  --> ⊢ ∑ x_1, ∑ i, ((if i < x_1 then (-1) ^ ↑x_1 * (-1) ^ ↑i / rr x (x_1, i) else 0) + if x_1 < i then (-1) ^ ↑i * (-1) ^ ↑x_1 / rr x (i, x_1) else 0) / 2 = ∑ x_1, ∑ i, scale * (potAt x_1 i / rr x (x_1, i))
  refine sum_congr rfl fun i _ => sum_congr rfl fun j _ => ?_
  --> i : I;  x✝¹ : i ∈ univ;  j : I;  x✝ : j ∈ univ
  --> ⊢ ((if j < i then (-1) ^ ↑i * (-1) ^ ↑j / rr x (i, j) else 0) + if i < j then (-1) ^ ↑j * (-1) ^ ↑i / rr x (j, i) else 0) / 2 = scale * (potAt i j / rr x (i, j))
  simp only [potAt, pot, Fin.val_inj, sgn_eq, pow_add, rr_swap x i j]
  --> ⊢ (… + if i < j then (-1) ^ ↑j * (-1) ^ ↑i / rr x (i, j) else 0) / 2 = scale * ((if i = j then 0 else (-1) ^ ↑i * (-1) ^ ↑j / (2 * scale)) / rr x (i, j))
  rcases lt_trichotomy i j with w | rfl | w
  --> w : i < j
  · rw [if_pos w, if_neg w.not_gt, if_neg w.ne, zero_add]; /-> ⊢ (-1) ^ ↑j * (-1) ^ ↑i / rr x (i, j) / 2 = scale * ((-1) ^ ↑i * (-1) ^ ↑j / (2 * scale) / rr x (i, j)) -/ field_simp
  --> ⊢ ((if i < i then (-1) ^ ↑i * (-1) ^ ↑i / rr x (i, i) else 0) + if i < i then (-1) ^ ↑i * (-1) ^ ↑i / rr x (i, i) else 0) / 2 = scale * ((if i = i then 0 else (-1) ^ ↑i * (-1) ^ ↑i / (2 * scale)) / rr x (i, i))
  · simp
  --> w : j < i
  · rw [if_pos w, if_neg w.not_gt, if_neg w.ne', add_zero]; /-> ⊢ (-1) ^ ↑i * (-1) ^ ↑j / rr x (i, j) / 2 = scale * ((-1) ^ ↑i * (-1) ^ ↑j / (2 * scale) / rr x (i, j)) -/ field_simp

lemma potAt_symm {σ} (h : σ ∈ G) (i j) : potAt (σ i) (σ j) = potAt i j := by
  simp only [potAt, pot, Fin.val_inj, sgn, (mem_G.1 h i j).2, σ.injective.eq_iff]

lemma mass_symm {σ} (h : σ ∈ G) (i) : mass (σ i) = mass i := by simp only [mass, (mem_G.1 h i i).1]

theorem lower (F : Facts) : Claim (-0.822886651) := by
  rw [Claim, mass_eq]
  --> ⊢ EnergyAtLeast bosons (fun i => mass ↑i) (potential fun i => (-1) ^ ↑i) (-0.822886651)
  change EnergyAtLeast 6 _ _ energy
  --> ⊢ EnergyAtLeast 6 (fun i => mass ↑i) (potential fun i => (-1) ^ ↑i) energy
  intro ψ hψ hs
  --> ψ : (I → Space) → ℝ;  hψ : ContDiff ℝ (↑⊤) ψ;  hs : HasCompactSupport ψ
  --> ⊢ energy * ∫ (x : I → Space), ψ x ^ 2 ≤ ∫ (x : I → Space), kinetic (fun i => mass ↑i) ψ x + potential (fun i => (-1) ^ ↑i) x * ψ x ^ 2
  have a := scale_pos
  --> a : 0 < scale
  obtain ⟨hi, hp⟩ := energy_nonneg (range nWeight ×ˢ G) (range nRel ×ˢ G) (fun a => weight a.1)
    (fun a => (ls (weightMonomial a.1)).map (mv a.2)) (fun b => ibpWeight b.1) (fun b => b.2 (ix (relAt 0 b.1)))
    (fun b => mv b.2 (ix (relAt 1 b.1), ix (relAt 2 b.1))) (fun b => (ls (relMonomial b.1)).map (mv b.2))
    kinAt potAt driftAt energy slack (fun i => by have := mass_pos i; unfold kinAt kin; /-> i : I;  this : 0 < mass ↑i  ⊢ 0 < 1 / (2 * mass ↑i * scale ^ 2) -/ positivity)
    (sub_pos.2 F.2.2.2.2.2.2.2.1.2) F.2.2.2.2.2.2.2.1.1
    (fun b hb => b.2.injective.ne (mt ix_eq.1 (F.2.2.2.2.2.2.1 _ (mem_range.1 (mem_product.1 hb).1)).1))
    (fun P h => (pointwise F h _).trans_eq (by
      --> P : Pt;  h : P.Ok
      --> ⊢ ((∑ k ∈ range nWeight, weight k * avg P fun x => formAt x k) + ∑ r ∈ range nRel, ibpWeight r * avg P fun x => ibpAt x r) = ∑ a ∈ range nWeight ×ˢ G, weight a.1 * P.form driftAt kinAt potAt energy (List.map (mv a.2) (ls (weightMonomial a.1))) + ∑ b ∈ range nRel ×ˢ G, ibpWeight b.1 * P.ibp (b.2 (ix (relAt 0 b.1))) (mv b.2 (ix (relAt 1 b.1), ix (relAt 2 b.1))) (List.map (mv b.2) (ls (relMonomial b.1)))
      simp only [sum_product, avg, mul_sum, ibpAt, Pt.ibp_comp, formAt]
      congr 1
      --> ⊢ ∑ k ∈ range nWeight, ∑ i ∈ G, weight k * (P.comp i).form driftAt kinAt potAt energy (ls (weightMonomial k)) = ∑ x ∈ range nWeight, ∑ x_1 ∈ G, weight x * P.form driftAt kinAt potAt energy (List.map (mv x_1) (ls (weightMonomial x)))
      refine sum_congr rfl fun k _ => sum_congr rfl fun σ hσ => ?_
      --> k : ℕ;  x✝ : k ∈ range nWeight;  σ : Equiv.Perm I;  hσ : σ ∈ G
      --> ⊢ weight k * (P.comp σ).form driftAt kinAt potAt energy (ls (weightMonomial k)) = weight k * P.form driftAt kinAt potAt energy (List.map (mv σ) (ls (weightMonomial k)))
      rw [Pt.form_comp _ _ _ _ (fun i => by simp only [kinAt, kin, mass_symm hσ]) (potAt_symm hσ)
        fun i j => funext fun b => by simp only [driftAt, driftOf, mem_G.1 hσ i j, Fin.val_inj, σ.injective.eq_iff]]))
    (φ := fun x => ψ (scale • x)) (hψ.comp (contDiff_const_smul _)) (hs.comp_smul a.ne')
  --> hi : Integrable (fun x => ∑ i, kinAt i * ‖nabla (fun x => ψ (scale • x)) x i‖ ^ 2 + (∑ i, ∑ j, potAt i j / rr x (i, j) - energy) * ψ (scale • x) ^ 2) volume
  --> hp : 0 ≤ ∫ (x : Conf), (fun x => ∑ i, kinAt i * ‖nabla (fun x => ψ (scale • x)) x i‖ ^ 2 + (∑ i, ∑ j, potAt i j / rr x (i, j) - energy) * ψ (scale • x) ^ 2) x
  let D (x : Conf) : ℝ := kinetic (fun i : I => mass i) ψ x + potential (fun i : I => (-1) ^ i.val) x * ψ x ^ 2 - energy * ψ x ^ 2
  have e (x : Conf) : ∑ i, kinAt i * ‖nabla (fun x => ψ (scale • x)) x i‖ ^ 2 +
      (∑ i, ∑ j, potAt i j / rr x (i, j) - energy) * ψ (scale • x) ^ 2 = D (scale • x) := by
    have h1 (i) : nabla (fun x => ψ (scale • x)) x i = scale • nabla ψ (scale • x) i := by
      ext k; /-> k : Fin 3  ⊢ (nabla (fun x => ψ (scale • x)) x i).ofLp k = (scale • nabla ψ (scale • x) i).ofLp k -/ simp [nabla, fderiv_comp_smul]
    have h2 (e) : rr (scale • x) e = rr x e * scale := by
      simp [rr, ← smul_sub, norm_smul, abs_of_pos a, mul_comm]
    simp only [D, kinetic_eq, potential_eq, h1, h2, ← div_div _ (rr _ _), ← sum_div _ _ scale, mul_div_cancel₀ _ a.ne',
      sub_mul, add_sub_assoc]
    --> ⊢ ∑ x_1, kinAt x_1 * ‖scale • nabla ψ (scale • x) x_1‖ ^ 2 + ((∑ i, ∑ j, potAt i j / rr x (i, j)) * ψ (scale • x) ^ 2 - energy * ψ (scale • x) ^ 2) = ∑ i, ‖nabla ψ (scale • x) i‖ ^ 2 / (2 * mass ↑i) + ((∑ i, ∑ i_1, potAt i i_1 / rr x (i, i_1)) * ψ (scale • x) ^ 2 - energy * ψ (scale • x) ^ 2)
    congr 1
    --> ⊢ ∑ x_1, kinAt x_1 * ‖scale • nabla ψ (scale • x) x_1‖ ^ 2 = ∑ i, ‖nabla ψ (scale • x) i‖ ^ 2 / (2 * mass ↑i)
    refine sum_congr rfl fun i _ => ?_
    --> i : I;  x✝ : i ∈ univ
    --> ⊢ kinAt i * ‖scale • nabla ψ (scale • x) i‖ ^ 2 = ‖nabla ψ (scale • x) i‖ ^ 2 / (2 * mass ↑i)
    rw [norm_smul, Real.norm_of_nonneg a.le, kinAt, kin]; /-> ⊢ 1 / (2 * mass ↑i * scale ^ 2) * (scale * ‖nabla ψ (scale • x) i‖) ^ 2 = … -/ field_simp
  simp only [e] at hi hp
  --> hi : Integrable (fun x => D (scale • x)) volume;  hp : 0 ≤ ∫ (x : Conf), D (scale • x)
  rw [integrable_comp_smul_iff volume D a.ne'] at hi
  --> hi : Integrable D volume
  rw [Measure.integral_comp_smul volume D, smul_eq_mul, mul_nonneg_iff_of_pos_left (by positivity)] at hp
  --> hp : 0 ≤ ∫ (x : Conf), D x
  have i2 : Integrable fun x => energy * ψ x ^ 2 := by
    simp only [sq]
    --> ⊢ Integrable (fun x => energy * (ψ x * ψ x)) volume
    exact ((hψ.continuous.mul hψ.continuous).integrable_of_hasCompactSupport hs.mul_right).const_mul _
  have := integral_add hi i2
  --> this : ∫ (a : Conf), D a + energy * ψ a ^ 2 = (∫ (a : Conf), D a) + ∫ (a : Conf), energy * ψ a ^ 2
  rw [integral_const_mul] at this
  --> this : ∫ (a : Conf), D a + energy * ψ a ^ 2 = (∫ (a : Conf), D a) + energy * ∫ (a : Conf), ψ a ^ 2
  refine le_trans (le_add_of_nonneg_left hp) (this.symm.le.trans_eq ?_)
  --> ⊢ ∫ (a : Conf), D a + energy * ψ a ^ 2 = …
  simp only [D, sub_add_cancel]

end Lower

/-! ## Gaussian integrals -/

section Gauss
open scoped Matrix

abbrev Mat := Matrix I I ℝ

def HasInt (f : Conf → ℝ) (v : ℝ) : Prop := Integrable f ∧ ∫ x, f x = v

lemma HasInt.congr {f g v w} (h : HasInt f v) (a : ∀ x, f x = g x) (b : v = w) : HasInt g w :=
  b ▸ funext a ▸ h
lemma HasInt.add {f g v w} (h : HasInt f v) (k : HasInt g w) : HasInt (fun x => f x + g x) (v + w) :=
  ⟨h.1.add k.1, by rw [integral_add h.1 k.1, h.2, k.2]⟩
lemma HasInt.mul {f v} (h : HasInt f v) (c : ℝ) : HasInt (fun x => c * f x) (c * v) :=
  ⟨h.1.const_mul c, by rw [integral_const_mul, h.2]⟩
lemma HasInt.sum {ι : Type} (s : Finset ι) {f : ι → Conf → ℝ} {v : ι → ℝ} (h : ∀ a ∈ s, HasInt (f a) (v a)) :
    HasInt (fun x => ∑ a ∈ s, f a x) (∑ a ∈ s, v a) :=
  ⟨integrable_finsetSum _ fun a ha => (h a ha).1,
    (integral_finsetSum _ fun a ha => (h a ha).1).trans (sum_congr rfl fun a ha => (h a ha).2)⟩

def lin (w : I → ℝ) (x : Conf) : Space := ∑ j, w j • x j
def act (T : Mat) : Conf →ₗ[ℝ] Conf := .pi fun i => ∑ j, T i j • .proj j
def quad (A : Mat) (x : Conf) : ℝ := ∑ i, ⟪x i, lin (A i) x⟫
def gs (A : Mat) (x : Conf) : ℝ := Real.exp (-quad A x)
def jac (T : Mat) : ℝ := |(act T).det|

lemma act_apply (T x i) : act T x i = lin (T i) x := by simp [act, lin]

lemma lin_act (w T x) : lin w (act T x) = lin (w ᵥ* T) x := by
  simp only [lin, act_apply, Matrix.vecMul, dotProduct, smul_sum, sum_smul, smul_smul]; /-> ⊢ ∑ x_1, ∑ x_2, (w x_1 * T x_1 x_2) • x x_2 = ∑ x_1, ∑ i, (w i * T i x_1) • x x_1 -/ exact sum_comm

lemma quad_act (A T x) : quad A (act T x) = quad (Tᵀ * A * T) x := by
  have h (i) : lin ((Tᵀ * A * T) i) x = ∑ j, T j i • lin (A j) (act T x) := by
    rw [Matrix.mul_apply_eq_vecMul, ← lin_act, Matrix.mul_apply_eq_vecMul, ← lin_act, lin]
    --> ⊢ ∑ j, Tᵀ i j • (act A) ((act T) x) j = ∑ j, T j i • lin (A j) ((act T) x)
    simp only [act_apply A, Matrix.transpose_apply]
  simp only [quad, h, inner_sum, real_inner_smul_right]
  --> ⊢ ∑ i, ⟪(act T) x i, lin (A i) ((act T) x)⟫ = ∑ x_1, ∑ x_2, T x_2 x_1 * ⟪x x_1, lin (A x_2) ((act T) x)⟫
  rw [sum_comm]; refine sum_congr rfl fun i _ => ?_
  --> i : I;  x✝ : i ∈ univ
  --> ⊢ ⟪(act T) x i, lin (A i) ((act T) x)⟫ = ∑ x_1, T i x_1 * ⟪x x_1, lin (A i) ((act T) x)⟫
  rw [act_apply, lin, sum_inner]; /-> ⊢ ∑ i_1, ⟪T i i_1 • x i_1, lin (A i) ((act T) x)⟫ = ∑ x_1, T i x_1 * ⟪x x_1, lin (A i) ((act T) x)⟫ -/ simp only [real_inner_smul_left]

lemma jac_mul (S T) : jac (S * T) = jac S * jac T := by
  have : act (S * T) = act S ∘ₗ act T := LinearMap.ext fun x => funext fun i => by
    --> x : Conf;  i : I  ⊢ (act (S * T)) x i = (act S ∘ₗ act T) x i
    rw [LinearMap.comp_apply, act_apply, act_apply, lin_act]; /-> ⊢ lin ((S * T) i) x = lin (S i ᵥ* T) x -/ rfl
  rw [jac, this, LinearMap.det_comp, abs_mul]; /-> ⊢ |LinearMap.det (act S)| * |LinearMap.det (act T)| = jac S * jac T -/ rfl

lemma jac_diagonal (w : I → ℝ) : jac (.diagonal w) = |(∏ j, w j) ^ 3| := by
  have : act (.diagonal w) = .pi fun i => (w i • LinearMap.id : Space →ₗ[ℝ] Space) ∘ₗ .proj i :=
    LinearMap.ext fun x => funext fun i => by simp [act_apply, lin, Matrix.diagonal_apply]
  rw [jac, this, LinearMap.det_pi, ← prod_pow]; /-> ⊢ |∏ i, LinearMap.det (w i • LinearMap.id)| = |∏ x, w x ^ 3| -/ simp

lemma jac_one : jac 1 = 1 := by simpa using jac_diagonal 1

lemma jac_involution {T} (h : T * T = 1) : jac T = 1 := by
  have := jac_mul T T
  --> this : jac (T * T) = jac T * jac T
  rw [h, jac_one] at this
  --> this : 1 = jac T * jac T
  exact (mul_self_eq_one_iff.1 this.symm).resolve_right (by have : 0 ≤ jac T := abs_nonneg _; /-> ⊢ ¬jac T = -1 -/ linarith)

lemma HasInt.of_act {f : Conf → ℝ} {v T} (hT : 0 < jac T) (h : HasInt (fun y => f (act T y)) v) : HasInt f (jac T * v) := by
  have d : (act T).det ≠ 0 := abs_pos.1 hT
  have em : MeasurableEmbedding (act T) :=
    ((act T).equivOfDetNeZero d).toContinuousLinearEquiv.toHomeomorph.measurableEmbedding
  have a := em.integrable_map_iff.2 h.1
  --> a : Integrable f (Measure.map (⇑(act T)) volume)
  have b := (em.integral_map (μ := volume) f).trans h.2
  --> b : ∫ (y : Conf), f y ∂Measure.map (⇑(act T)) volume = v
  rw [Measure.map_linearMap_addHaar_eq_smul_addHaar _ d] at a b
  --> a : Integrable f (ENNReal.ofReal |(LinearMap.det (act T))⁻¹| • volume)
  --> b : ∫ (y : Conf), f y ∂ENNReal.ofReal |(LinearMap.det (act T))⁻¹| • volume = v
  refine ⟨(integrable_smul_measure (by simpa using d) ENNReal.ofReal_ne_top).1 a, ?_⟩
  --> ⊢ ∫ (x : Conf), f x = jac T * v
  rw [← b, integral_smul_measure, ENNReal.toReal_ofReal (abs_nonneg _), abs_inv]
  --> ⊢ ∫ (x : Conf), f x = jac T * |LinearMap.det (act T)|⁻¹ • ∫ (x : Conf), f x ∂volume
  exact (mul_inv_cancel_left₀ hT.ne' _).symm

lemma radial : ∃ c : ℝ, 0 < c ∧ ∀ q : ℝ, -3 < q →
    ∫ v : Space, ‖v‖ ^ q * Real.exp (-‖v‖ ^ 2) = c * Real.Gamma ((q + 3) / 2) := by
  have : 0 < volume.real (Metric.ball (0 : Space) 1) :=
    ENNReal.toReal_pos (Metric.measure_ball_pos _ _ one_pos).ne' measure_ball_lt_top.ne
  refine ⟨3 * volume.real (Metric.ball (0 : Space) 1) / 2, by positivity, fun q hq => ?_⟩
  --> q : ℝ;  hq : -3 < q  ⊢ … = 3 * volume.real (Metric.ball 0 1) / 2 * Real.Gamma ((q + 3) / 2)
  rw [integral_fun_norm_addHaar (volume : Measure Space) fun r => r ^ q * Real.exp (-r ^ 2),
    setIntegral_congr_fun measurableSet_Ioi (g := fun r : ℝ => r ^ (q + 2) * Real.exp (-r ^ (2 : ℝ)))
      fun r hr => by simp [Real.rpow_add hr]; /-> r : ℝ;  hr : r ∈ Set.Ioi 0  ⊢ r ^ 2 * (r ^ q * Real.exp (-r ^ 2)) = r ^ q * r ^ 2 * Real.exp (-r ^ 2) -/ ring,
    integral_rpow_mul_exp_neg_rpow two_pos (by linarith), show q + 2 + 1 = q + 3 by ring, finrank_euclideanSpace_fin]
  --> ⊢ 3 • volume.real (Metric.ball 0 1) • (1 / 2 * Real.Gamma ((q + 3) / 2)) = …
  simp only [smul_eq_mul, nsmul_eq_mul]; /-> ⊢ ↑3 * (volume.real (Metric.ball 0 1) * (1 / 2 * Real.Gamma ((q + 3) / 2))) = … -/ ring

lemma householder (w : I → ℝ) : ∃ H : Mat, Hᵀ = H ∧ H * H = 1 ∧ w ᵥ* H = Pi.single 0 √(w ⬝ᵥ w) := by
  have he : (Pi.single 0 √(w ⬝ᵥ w) : I → ℝ) ⬝ᵥ Pi.single 0 √(w ⬝ᵥ w) = w ⬝ᵥ w := by
    simpa using Real.mul_self_sqrt (show 0 ≤ w ⬝ᵥ w from sum_nonneg fun _ _ => mul_self_nonneg _)
  generalize (Pi.single 0 √(w ⬝ᵥ w) : I → ℝ) = e at he
  --> e : I → ℝ;  he : e ⬝ᵥ e = w ⬝ᵥ w  ⊢ ∃ H, Hᵀ = H ∧ H * H = 1 ∧ w ᵥ* H = e
  obtain ⟨u, rfl⟩ : ∃ u, e = w - u := ⟨w - e, by simp⟩
  --> ⊢ ∃ H, Hᵀ = H ∧ H * H = 1 ∧ w ᵥ* H = w - u
  by_cases z : u ⬝ᵥ u = 0
  --> z : u ⬝ᵥ u = 0
  · exact ⟨1, by simp [dotProduct_self_eq_zero.1 z]⟩
  --> z : ¬u ⬝ᵥ u = 0
  have hu : 2 / (u ⬝ᵥ u) * (w ⬝ᵥ u) = 1 := by
    simp only [sub_dotProduct, dotProduct_sub, dotProduct_comm u w] at he; field_simp; /-> he : w ⬝ᵥ w - w ⬝ᵥ u - (w ⬝ᵥ u - u ⬝ᵥ u) = w ⬝ᵥ w  ⊢ 2 * w ⬝ᵥ u = u ⬝ᵥ u -/ linarith
  refine ⟨1 - (2 / (u ⬝ᵥ u)) • Matrix.vecMulVec u u, by simp, ?_, ?_⟩
  --> ⊢ (1 - (2 / u ⬝ᵥ u) • Matrix.vecMulVec u u) * (1 - (2 / u ⬝ᵥ u) • Matrix.vecMulVec u u) = 1
  · simp only [sub_mul, mul_sub, one_mul, mul_one, Matrix.smul_mul, Matrix.mul_smul, Matrix.vecMulVec_mul_vecMulVec, Matrix.vecMulVec_smul]
    --> ⊢ 1 - (2 / u ⬝ᵥ u) • Matrix.vecMulVec u u - ((2 / u ⬝ᵥ u) • Matrix.vecMulVec u u - (2 / u ⬝ᵥ u) • (2 / u ⬝ᵥ u) • (u ⬝ᵥ u) • Matrix.vecMulVec u u) = 1
    match_scalars <;> field_simp; /-> ⊢ 2 * (-1 - (1 - 2)) = u ⬝ᵥ u * 0 -/ ring
  --> ⊢ w ᵥ* (1 - (2 / u ⬝ᵥ u) • Matrix.vecMulVec u u) = w - u
  · rw [Matrix.vecMul_sub, Matrix.vecMul_one, Matrix.vecMul_smul, Matrix.vecMul_vecMulVec, smul_smul, hu, one_smul]

/-- `T` turns the exponent `C` into the identity. -/
def Whitens (C T : Mat) : Prop := 0 < jac T ∧ Tᵀ * C * T = 1

lemma gauss_moment : ∃ c : ℝ, 0 < c ∧ ∀ C T, Whitens C T → ∀ q : ℝ, -3 < q → ∀ w,
    HasInt (fun x => ‖lin w x‖ ^ q * gs C x) (jac T * (√((w ᵥ* T) ⬝ᵥ (w ᵥ* T)) ^ q * (c * Real.Gamma ((q + 3) / 2)))) := by
  obtain ⟨c, hc, R⟩ := radial
  --> c : ℝ;  hc : 0 < c
  --> R : ∀ (q : ℝ), -3 < q → ∫ (v : Space), ‖v‖ ^ q * Real.exp (-‖v‖ ^ 2) = c * Real.Gamma ((q + 3) / 2)
  have pos {q : ℝ} (hq : -3 < q) : 0 < c * Real.Gamma ((q + 3) / 2) := mul_pos hc (Real.Gamma_pos_of_pos (by linarith))
  refine ⟨c * ∏ _i ∈ (univ : Finset I).erase 0, c * Real.Gamma ((0 + 3) / 2),
    mul_pos hc (prod_pos fun _ _ => pos (by norm_num)), fun C T hT q hq w => .of_act hT.1 ?_⟩
  --> C T : Mat;  hT : Whitens C T;  q : ℝ;  hq : -3 < q;  w : I → ℝ
  --> ⊢ HasInt (fun y => ‖lin w ((act T) y)‖ ^ q * gs C ((act T) y)) (√(w ᵥ* T ⬝ᵥ w ᵥ* T) ^ q * ((c * ∏ _i ∈ univ.erase 0, c * Real.Gamma ((0 + 3) / 2)) * Real.Gamma ((q + 3) / 2)))
  obtain ⟨H, h1, h2, h3⟩ := householder (w ᵥ* T)
  --> H : Mat;  h1 : Hᵀ = H;  h2 : H * H = 1;  h3 : w ᵥ* T ᵥ* H = Pi.single 0 √(w ᵥ* T ⬝ᵥ w ᵥ* T)
  have j := jac_involution h2
  --> j : jac H = 1
  refine (HasInt.of_act (T := H) (j ▸ one_pos) ?_).congr (fun _ => rfl) (by rw [j]; /-> ⊢ 1 * ?m.243 = √(w ᵥ* T ⬝ᵥ w ᵥ* T) ^ q * … -/ exact one_mul _)
  --> ⊢ HasInt (fun y => ‖lin w ((act T) ((act H) y))‖ ^ q * gs C ((act T) ((act H) y))) …
  let p (i : I) : ℝ := if i = 0 then q else 0
  have hp (i) : -3 < p i := by simp only [p]; /-> ⊢ -3 < if i = 0 then q else 0 -/ split_ifs <;> linarith
  have : HasInt (fun x => ∏ i, ‖x i‖ ^ p i * Real.exp (-‖x i‖ ^ 2)) (∏ i, c * Real.Gamma ((p i + 3) / 2)) :=
    ⟨Integrable.fintype_prod (f := fun i (v : Space) => ‖v‖ ^ p i * Real.exp (-‖v‖ ^ 2))
        fun i => .of_integral_ne_zero ((R _ (hp i)).trans_ne (pos (hp i)).ne'),
      (integral_fintype_prod_volume_eq_prod fun i (v : Space) => ‖v‖ ^ p i * Real.exp (-‖v‖ ^ 2)).trans
        (prod_congr rfl fun i _ => R _ (hp i))⟩
  refine (this.mul (√((w ᵥ* T) ⬝ᵥ (w ᵥ* T)) ^ q)).congr (fun x => ?_) ?_
  --> x : Conf
  --> ⊢ √(w ᵥ* T ⬝ᵥ w ᵥ* T) ^ q * ∏ i, ‖x i‖ ^ p i * Real.exp (-‖x i‖ ^ 2) = ‖lin w ((act T) ((act H) x))‖ ^ q * gs C ((act T) ((act H) x))
  · rw [gs, quad_act, hT.2, quad_act, h1, mul_one, h2, lin_act, lin_act, h3, prod_mul_distrib, ← Real.exp_sum]
    --> ⊢ √(w ᵥ* T ⬝ᵥ w ᵥ* T) ^ q * ((∏ x_1, ‖x x_1‖ ^ p x_1) * Real.exp (∑ x_1, -‖x x_1‖ ^ 2)) = ‖lin (Pi.single 0 √(w ᵥ* T ⬝ᵥ w ᵥ* T)) x‖ ^ q * Real.exp (-quad 1 x)
    simp [p, quad, lin, Matrix.one_apply, Pi.single_apply, norm_smul, abs_of_nonneg, Real.mul_rpow, mul_assoc]
  --> ⊢ √(w ᵥ* T ⬝ᵥ w ᵥ* T) ^ q * ∏ i, c * Real.Gamma ((p i + 3) / 2) = √(w ᵥ* T ⬝ᵥ w ᵥ* T) ^ q * …
  · rw [← mul_prod_erase _ _ (mem_univ 0), prod_congr rfl fun i hi => by rw [show p i = 0 from if_neg (ne_of_mem_erase hi)]]
    --> ⊢ √(w ᵥ* T ⬝ᵥ w ᵥ* T) ^ q * (c * Real.Gamma ((p 0 + 3) / 2) * ∏ i ∈ univ.erase 0, c * Real.Gamma ((0 + 3) / 2)) = …
    simp only [p, if_true]; /-> ⊢ √(w ᵥ* T ⬝ᵥ w ᵥ* T) ^ q * (c * Real.Gamma ((q + 3) / 2) * …) = √(w ᵥ* T ⬝ᵥ w ᵥ* T) ^ q * ((c * ∏ i ∈ univ.erase 0, c * Real.Gamma ((0 + 3) / 2)) * Real.Gamma ((q + 3) / 2)) -/ ring

lemma gs_add (A B x) : gs (A + B) x = gs A x * gs B x := by
  simp only [gs, quad, lin, Matrix.add_apply, add_smul, sum_add_distrib, inner_add_right, neg_add, Real.exp_add]

lemma gs_smooth (A) : ContDiff ℝ (⊤ : ℕ∞) (gs A) :=
  (ContDiff.sum fun i _ => ContDiff.inner ℝ (by fun_prop) (by unfold lin; fun_prop)).neg.exp

lemma nabla_line {φ} (hφ : ContDiff ℝ (⊤ : ℕ∞) φ) (x : Conf) (i) (v : Space) :
    HasDerivAt (fun t : ℝ => φ (x + t • (Pi.single i v : Conf))) ⟪nabla φ x i, v⟫ 0 :=
  nabla_inner φ x i v ▸ (hφ.differentiable (by simp) x).hasFDerivAt.hasLineDerivAt _

lemma nabla_eq {φ} (hφ : ContDiff ℝ (⊤ : ℕ∞) φ) {x : Conf} {i g}
    (h : ∀ v : Space, HasDerivAt (fun t : ℝ => φ (x + t • (Pi.single i v : Conf))) ⟪g, v⟫ 0) : nabla φ x i = g :=
  ext_inner_right ℝ fun v => (nabla_line hφ x i v).unique (h v)

lemma nabla_gs {A : Mat} (hA : ∀ i j, A i j = A j i) (x i) : nabla (gs A) x i = (-2 * gs A x) • lin (A i) x := by
  refine nabla_eq (gs_smooth A) fun v => ?_
  --> v : Space  ⊢ HasDerivAt (fun t => gs A (x + t • Pi.single i v)) ⟪(-2 * gs A x) • lin (A i) x, v⟫ 0
  have d (k) := ((hasDerivAt_id (0 : ℝ)).smul_const ((Pi.single i v : Conf) k)).const_add (x k)
  --> d : ∀ (k : I), HasDerivAt (fun x_1 => x k + id x_1 • Pi.single i v k) (1 • Pi.single i v k) 0
  have : HasDerivAt (fun t : ℝ => quad A (x + t • (Pi.single i v : Conf))) (2 * ⟪lin (A i) x, v⟫) 0 := by
    refine (HasDerivAt.fun_sum fun a _ => (d a).inner ℝ (HasDerivAt.fun_sum fun b _ => (d b).const_smul (A a b))).congr_deriv ?_
    --> ⊢ ∑ i_1, (⟪x i_1 + id 0 • Pi.single i v i_1, ∑ i_2, A i_1 i_2 • 1 • Pi.single i v i_2⟫ + ⟪1 • Pi.single i v i_1, ∑ i_2, (A i_1 i_2 • fun x_1 => x i_2 + id x_1 • Pi.single i v i_2) 0⟫) = 2 * ⟪lin (A i) x, v⟫
    simp only [one_smul, id, zero_smul, add_zero, sum_add_distrib, Pi.smul_apply, two_mul]
    --> ⊢ ∑ x_1, ⟪x x_1, ∑ x, A x_1 x • Pi.single i v x⟫ + ∑ x_1, ⟪Pi.single i v x_1, ∑ x_2, A x_1 x_2 • x x_2⟫ = ⟪lin (A i) x, v⟫ + ⟪lin (A i) x, v⟫
    congr 1
    --> ⊢ ∑ x_1, ⟪x x_1, ∑ x, A x_1 x • Pi.single i v x⟫ = ⟪lin (A i) x, v⟫
    · simp [Pi.single_apply, lin, sum_inner, real_inner_smul_left, real_inner_smul_right, hA i]
    --> ⊢ ∑ x_1, ⟪Pi.single i v x_1, ∑ x_2, A x_1 x_2 • x x_2⟫ = ⟪lin (A i) x, v⟫
    · rw [sum_eq_single i (fun b _ hb => by simp [hb]) (by simp), Pi.single_eq_same, real_inner_comm]; /-> ⊢ ⟪∑ x_1, A i x_1 • x x_1, v⟫ = ⟪lin (A i) x, v⟫ -/ rfl
  exact this.neg.exp.congr_deriv (by simp [gs, real_inner_smul_left]; /-> ⊢ Real.exp (-quad A x) * (2 * ⟪lin (A i) x, v⟫) = 2 * Real.exp (-quad A x) * ⟪lin (A i) x, v⟫ -/ ring)

/-- The energy density of a pair of functions. -/
def dens (κ : I → ℝ) (a b : ℝ) (f g : Conf → ℝ) (x : Conf) : ℝ :=
  ∑ i, κ i * ⟪nabla f x i, nabla g x i⟫ + (a * potential (fun i : I => (-1) ^ i.val) x - b) * (f x * g x)

lemma gauss_dens : ∃ c : ℝ, 0 < c ∧ ∀ A B T : Mat, (∀ i j, A i j = A j i) → (∀ i j, B i j = B j i) →
    Whitens (A + B) T → ∀ κ a b, HasInt (dens κ a b (gs A) (gs B)) (c * (jac T *
      (∑ i, 6 * κ i * ((A i ᵥ* T) ⬝ᵥ (B i ᵥ* T)) +
        a * (∑ i : I, ∑ k ∈ Iio i, (-1) ^ (i.val + k.val) * (2 / √Real.pi / √(∑ j, (T i j - T k j) ^ 2))) - b))) := by
  obtain ⟨c, hc, H⟩ := gauss_moment
  --> c : ℝ;  hc : 0 < c
  --> H : ∀ (C T : Mat), Whitens C T → ∀ (q : ℝ), -3 < q → ∀ (w : I → ℝ), HasInt (fun x => ‖lin w x‖ ^ q * gs C x) (jac T * (√(w ᵥ* T ⬝ᵥ w ᵥ* T) ^ q * (c * Real.Gamma ((q + 3) / 2))))
  have := Real.pi_pos
  --> this : 0 < Real.pi
  refine ⟨c * (√Real.pi / 2), by positivity, fun A B T hA hB hT κ a b => ?_⟩
  --> A B T : Mat;  hA : ∀ (i j : I), A i j = A j i;  hB : ∀ (i j : I), B i j = B j i
  --> hT : Whitens (A + B) T;  κ : I → ℝ;  a b : ℝ
  --> ⊢ HasInt (dens κ a b (gs A) (gs B)) (c * (√Real.pi / 2) * …)
  have g3 : Real.Gamma ((0 + 3) / 2) = √Real.pi / 2 := by
    rw [show ((0 : ℝ) + 3) / 2 = 1 / 2 + 1 by norm_num, Real.Gamma_add_one (by norm_num), Real.Gamma_one_half_eq]; /-> ⊢ 1 / 2 * √Real.pi = √Real.pi / 2 -/ ring
  have g5 : Real.Gamma ((2 + 3) / 2) = 3 / 2 * (√Real.pi / 2) := by
    rw [show ((2 : ℝ) + 3) / 2 = (0 + 3) / 2 + 1 by norm_num, Real.Gamma_add_one (by norm_num), g3]; /-> ⊢ (0 + 3) / 2 * (√Real.pi / 2) = 3 / 2 * (√Real.pi / 2) -/ ring
  have g2 : Real.Gamma ((-1 + 3) / 2) = 1 := by norm_num
  set m := c * (√Real.pi / 2) * jac T with hm
  have h0 : HasInt (gs (A + B)) m := (H _ T hT 0 (by norm_num) 0).congr (by simp) (by rw [g3, Real.rpow_zero, hm]; /-> ⊢ jac T * (1 * (c * (√Real.pi / 2))) = c * (√Real.pi / 2) * jac T -/ ring)
  have h2 (u w) : HasInt (fun x => ⟪lin u x, lin w x⟫ * gs (A + B) x) (m * (3 / 2 * ((u ᵥ* T) ⬝ᵥ (w ᵥ* T)))) := by
    have K := H _ T hT 2 (by norm_num)
    --> K : ∀ (w : I → ℝ), HasInt (fun x => ‖lin w x‖ ^ 2 * gs (A + B) x) (jac T * (√(w ᵥ* T ⬝ᵥ w ᵥ* T) ^ 2 * (c * Real.Gamma ((2 + 3) / 2))))
    have sq (w : I → ℝ) : √(w ⬝ᵥ w) ^ 2 = w ⬝ᵥ w := Real.sq_sqrt (sum_nonneg fun _ _ => mul_self_nonneg _)
    refine (((K (u + w)).mul (1 / 2)).add (((K u).add (K w)).mul (-1 / 2))).congr (fun x => ?_) ?_
    --> x : Conf
    --> ⊢ 1 / 2 * (‖lin (u + w) x‖ ^ 2 * gs (A + B) x) + -1 / 2 * (‖lin u x‖ ^ 2 * gs (A + B) x + ‖lin w x‖ ^ 2 * gs (A + B) x) = ⟪lin u x, lin w x⟫ * gs (A + B) x
    · have : lin (u + w) x = lin u x + lin w x := by simp only [lin, Pi.add_apply, add_smul, sum_add_distrib]
      simp only [this, Real.rpow_two, norm_add_sq_real]; /-> ⊢ 1 / 2 * ((‖lin u x‖ ^ 2 + 2 * ⟪lin u x, lin w x⟫ + ‖lin w x‖ ^ 2) * gs (A + B) x) + … = ⟪lin u x, lin w x⟫ * gs (A + B) x -/ ring
    --> ⊢ 1 / 2 * (jac T * (√((u + w) ᵥ* T ⬝ᵥ (u + w) ᵥ* T) ^ 2 * (c * Real.Gamma ((2 + 3) / 2)))) + -1 / 2 * (jac T * (√(u ᵥ* T ⬝ᵥ u ᵥ* T) ^ 2 * (c * Real.Gamma ((2 + 3) / 2))) + jac T * (√(w ᵥ* T ⬝ᵥ w ᵥ* T) ^ 2 * (c * Real.Gamma ((2 + 3) / 2)))) = m * (3 / 2 * u ᵥ* T ⬝ᵥ w ᵥ* T)
    · simp only [Real.rpow_two, sq, g5]
      --> ⊢ 1 / 2 * (jac T * ((u + w) ᵥ* T ⬝ᵥ (u + w) ᵥ* T * (c * (3 / 2 * (√Real.pi / 2))))) + -1 / 2 * (jac T * (u ᵥ* T ⬝ᵥ u ᵥ* T * (c * (3 / 2 * (√Real.pi / 2)))) + jac T * (w ᵥ* T ⬝ᵥ w ᵥ* T * (c * (3 / 2 * (√Real.pi / 2))))) = m * (3 / 2 * u ᵥ* T ⬝ᵥ w ᵥ* T)
      simp only [Matrix.add_vecMul, add_dotProduct, dotProduct_add, dotProduct_comm (w ᵥ* T) (u ᵥ* T), hm]; /-> ⊢ 1 / 2 * (jac T * ((u ᵥ* T ⬝ᵥ u ᵥ* T + u ᵥ* T ⬝ᵥ w ᵥ* T + (u ᵥ* T ⬝ᵥ w ᵥ* T + w ᵥ* T ⬝ᵥ w ᵥ* T)) * (c * (3 / 2 * (√Real.pi / 2))))) + … = c * (√Real.pi / 2) * jac T * (3 / 2 * u ᵥ* T ⬝ᵥ w ᵥ* T) -/ ring
  have h1 (i k) : HasInt (fun x => gs (A + B) x / ‖x i - x k‖) (m * (2 / √Real.pi / √(∑ j, (T i j - T k j) ^ 2))) := by
    refine (H _ T hT (-1) (by norm_num) (Pi.single i 1 - Pi.single k 1)).congr (fun x => ?_) ?_
    --> x : Conf
    --> ⊢ ‖lin (Pi.single i 1 - Pi.single k 1) x‖ ^ (-1) * gs (A + B) x = gs (A + B) x / ‖x i - x k‖
    · simp [lin, sub_smul, Pi.single_apply, Real.rpow_neg_one, div_eq_inv_mul]
    --> ⊢ jac T * (√((Pi.single i 1 - Pi.single k 1) ᵥ* T ⬝ᵥ (Pi.single i 1 - Pi.single k 1) ᵥ* T) ^ (-1) * (c * Real.Gamma ((-1 + 3) / 2))) = m * …
    · rw [g2, Real.rpow_neg_one, Matrix.sub_vecMul, Matrix.single_one_vecMul, Matrix.single_one_vecMul, hm]
      --> ⊢ jac T * ((√((Matrix.row T i - Matrix.row T k) ⬝ᵥ (Matrix.row T i - Matrix.row T k)))⁻¹ * (c * 1)) = c * (√Real.pi / 2) * jac T * …
      simp only [dotProduct, Pi.sub_apply, Matrix.row_apply, ← sq]; /-> ⊢ jac T * ((√(∑ i_1, (T i i_1 - T k i_1) ^ 2))⁻¹ * (c * 1)) = … -/ field_simp
  refine ((HasInt.sum univ fun i _ => (h2 (A i) (B i)).mul (4 * κ i)).add
    (((HasInt.sum univ fun i _ => HasInt.sum (Iio i) fun k _ => (h1 i k).mul ((-1) ^ (i.val + k.val))).mul a).add
      (h0.mul (-b)))).congr (fun x => ?_) ?_
  --> x : Conf
  --> ⊢ ∑ a, 4 * κ a * (⟪lin (A a) x, lin (B a) x⟫ * gs (A + B) x) + (a * ∑ a, ∑ a_1 < a, (-1) ^ (↑a + ↑a_1) * (gs (A + B) x / ‖x a - x a_1‖) + -b * gs (A + B) x) = dens κ a b (gs A) (gs B) x
  · rw [dens, sub_mul, mul_assoc a, sub_eq_add_neg, neg_mul, gs_add]
    --> ⊢ ∑ a, 4 * κ a * (⟪lin (A a) x, lin (B a) x⟫ * (gs A x * gs B x)) + (a * ∑ a, ∑ a_1 < a, (-1) ^ (↑a + ↑a_1) * (gs A x * gs B x / ‖x a - x a_1‖) + -(b * (gs A x * gs B x))) = ∑ i, κ i * ⟪nabla (gs A) x i, nabla (gs B) x i⟫ + (a * (potential (fun i => (-1) ^ ↑i) x * (gs A x * gs B x)) + -(b * (gs A x * gs B x)))
    congr 1
    --> ⊢ ∑ a, 4 * κ a * (⟪lin (A a) x, lin (B a) x⟫ * (gs A x * gs B x)) = ∑ i, κ i * ⟪nabla (gs A) x i, nabla (gs B) x i⟫
    · refine sum_congr rfl fun i _ => ?_
      --> i : I;  x✝ : i ∈ univ
      --> ⊢ 4 * κ i * (⟪lin (A i) x, lin (B i) x⟫ * (gs A x * gs B x)) = κ i * ⟪nabla (gs A) x i, nabla (gs B) x i⟫
      rw [nabla_gs hA, nabla_gs hB, real_inner_smul_left, real_inner_smul_right]; /-> ⊢ … = κ i * (-2 * gs A x * (-2 * gs B x * ⟪lin (A i) x, lin (B i) x⟫)) -/ ring
    --> ⊢ … + -(b * (gs A x * gs B x)) = … + -(b * (gs A x * gs B x))
    · congr 2
      --> ⊢ … = potential (fun i => (-1) ^ ↑i) x * (gs A x * gs B x)
      simp only [potential, sum_mul]
      --> ⊢ … = ∑ x_1, ∑ i < x_1, (-1) ^ ↑x_1 * (-1) ^ ↑i / ‖x x_1 - x i‖ * (gs A x * gs B x)
      exact sum_congr rfl fun i _ => sum_congr rfl fun k _ => by ring
  --> ⊢ ∑ a, 4 * κ a * (m * (3 / 2 * A a ᵥ* T ⬝ᵥ B a ᵥ* T)) + (a * ∑ a, ∑ a_1 < a, (-1) ^ (↑a + ↑a_1) * (m * (2 / √Real.pi / √(∑ j, (T a j - T a_1 j) ^ 2))) + -b * m) = c * (√Real.pi / 2) * …
  · rw [← mul_assoc _ (jac T), ← hm, mul_sub, mul_add, add_sub_assoc, sub_eq_add_neg]
    --> ⊢ … = m * ∑ i, 6 * κ i * A i ᵥ* T ⬝ᵥ B i ᵥ* T + (m * (a * …) + -(m * b))
    simp only [mul_sum]
    --> ⊢ … + (∑ x, ∑ i < x, a * ((-1) ^ (↑x + ↑i) * (m * (2 / √Real.pi / √(∑ j, (T x j - T i j) ^ 2)))) + -b * m) = ∑ i, m * (6 * κ i * A i ᵥ* T ⬝ᵥ B i ᵥ* T) + (∑ x, ∑ i < x, m * (a * ((-1) ^ (↑x + ↑i) * (2 / √Real.pi / √(∑ j, (T x j - T i j) ^ 2)))) + -(m * b))
    congr 1
    --> ⊢ ∑ a, 4 * κ a * (m * (3 / 2 * A a ᵥ* T ⬝ᵥ B a ᵥ* T)) = ∑ i, m * (6 * κ i * A i ᵥ* T ⬝ᵥ B i ᵥ* T)
    · exact sum_congr rfl fun i _ => by ring
    --> ⊢ … + -b * m = … + -(m * b)
    congr 1
    --> ⊢ ∑ x, ∑ i < x, a * ((-1) ^ (↑x + ↑i) * (m * (2 / √Real.pi / √(∑ j, (T x j - T i j) ^ 2)))) = ∑ x, ∑ i < x, m * (a * ((-1) ^ (↑x + ↑i) * (2 / √Real.pi / √(∑ j, (T x j - T i j) ^ 2))))
    · exact sum_congr rfl fun i _ => sum_congr rfl fun k _ => by ring
    --> ⊢ -b * m = -(m * b)
    · ring

lemma dens_sum {ι : Type} (s : Finset ι) (w : ι → ℝ) {f : ι → Conf → ℝ} (hf : ∀ k, ContDiff ℝ (⊤ : ℕ∞) (f k))
    (κ a b g x) : dens κ a b (fun x => ∑ k ∈ s, w k * f k x) g x = ∑ k ∈ s, w k * dens κ a b (f k) g x := by
  have h (i) : nabla (fun x => ∑ k ∈ s, w k * f k x) x i = ∑ k ∈ s, w k • nabla (f k) x i :=
    nabla_eq (ContDiff.sum fun k _ => contDiff_const.mul (hf k)) fun v =>
      (HasDerivAt.fun_sum fun k _ => (nabla_line (hf k) x i v).const_mul (w k)).congr_deriv
        (by simp [sum_inner, real_inner_smul_left])
  simp only [dens, h, sum_inner, real_inner_smul_left, mul_add, sum_add_distrib, mul_sum]
  --> ⊢ ∑ x_1, ∑ i ∈ s, κ x_1 * (w i * ⟪nabla (f i) x x_1, nabla g x x_1⟫) + (a * potential (fun i => (-1) ^ ↑i) x - b) * ((∑ k ∈ s, w k * f k x) * g x) = ∑ x_1 ∈ s, ∑ i, w x_1 * (κ i * ⟪nabla (f x_1) x i, nabla g x i⟫) + ∑ x_1 ∈ s, w x_1 * ((a * potential (fun i => (-1) ^ ↑i) x - b) * (f x_1 x * g x))
  rw [sum_comm]; /-> ⊢ ∑ y ∈ s, ∑ x_1, κ x_1 * (w y * ⟪nabla (f y) x x_1, nabla g x x_1⟫) + … = … -/ simp only [mul_left_comm (w _), sum_mul, mul_sum, mul_assoc]

lemma dens_symm (κ a b f g) : dens κ a b f g = dens κ a b g f := by
  ext x; /-> x : Conf  ⊢ dens κ a b f g x = dens κ a b g f x -/ simp only [dens, real_inner_comm (nabla f x _), mul_comm (f x)]

/-- By a cutoff, a lower bound holds for every smooth function of finite energy. -/
lemma extend_bound {m : I → ℝ} (hm : ∀ i, 0 < m i) {E} (h : EnergyAtLeast 6 m (potential fun i => (-1) ^ i.val) E)
    {ψ} (hψ : ContDiff ℝ (⊤ : ℕ∞) ψ) (hi : ∀ κ a b, Integrable (dens κ a b ψ ψ)) :
    0 ≤ ∫ x, dens (fun i => 1 / (2 * m i)) 1 E ψ ψ x := by
  obtain ⟨χ, sm, cs, one, le⟩ : ∃ χ : Conf → ℝ, ContDiff ℝ (⊤ : ℕ∞) χ ∧ HasCompactSupport χ ∧ χ 0 = 1 ∧ ∀ x, ‖χ x‖ ≤ 1 := by
    let b : ContDiffBump (0 : Conf) := default
    exact ⟨b, b.contDiff, b.hasCompactSupport, b.one_of_mem_closedBall (Metric.mem_closedBall_self b.rIn_pos.le),
      fun x => (Real.norm_of_nonneg b.nonneg).trans_le b.le_one⟩
  have cχ := nabla_continuous sm
  --> cχ : ∀ (i : I), Continuous fun x => nabla χ x i
  have cψ := nabla_continuous hψ
  --> cψ : ∀ (i : I), Continuous fun x => nabla ψ x i
  choose C hC using fun i => (cχ i).bounded_above_of_compact_support (nabla_support cs i)
  --> C : I → ℝ;  hC : ∀ (i : I) (x : Conf), ‖nabla χ x i‖ ≤ C i
  set κ : I → ℝ := fun i => 1 / (2 * m i)
  --> ⊢ 0 ≤ ∫ (x : Conf), dens κ 1 E ψ ψ x
  have hκ (i) : 0 ≤ κ i := by have := hm i; /-> this : 0 < m i -/ positivity
  let D (t : ℝ) (x : Conf) : ℝ :=
    ∑ i, κ i * ‖(ψ x * t) • nabla χ (t • x) i + χ (t • x) • nabla ψ x i‖ ^ 2 + χ (t • x) ^ 2 * dens 0 1 E ψ ψ x
  have c1 := sm.continuous
  --> c1 : Continuous χ
  have c2 := hψ.continuous
  --> c2 : Continuous ψ
  have meas (t) : AEStronglyMeasurable (D t) volume :=
    (Continuous.aestronglyMeasurable (by fun_prop)).add ((Continuous.aestronglyMeasurable (by fun_prop)).mul (hi 0 1 E).1)
  have bound (t : ℝ) (ht : ‖t‖ ≤ 1) (x) : ‖D t x‖ ≤ 2 * dens κ 0 (-∑ i, κ i * C i ^ 2) ψ ψ x + ‖dens 0 1 E ψ ψ x‖ := by
    refine norm_add_le_of_le ((norm_sum_le _ _).trans ?_) ?_
    --> ⊢ ∑ i, ‖κ i * ‖(ψ x * t) • nabla χ (t • x) i + χ (t • x) • nabla ψ x i‖ ^ 2‖ ≤ …
    · simp only [dens, zero_mul, zero_sub, neg_neg, sum_mul, ← sum_add_distrib, mul_sum, real_inner_self_eq_norm_sq]
      --> ⊢ … ≤ ∑ i, 2 * (κ i * ‖nabla ψ x i‖ ^ 2 + κ i * C i ^ 2 * (ψ x * ψ x))
      refine sum_le_sum fun i _ => ?_
      --> i : I;  x✝ : i ∈ univ
      --> ⊢ ‖κ i * ‖(ψ x * t) • nabla χ (t • x) i + χ (t • x) • nabla ψ x i‖ ^ 2‖ ≤ 2 * (κ i * ‖nabla ψ x i‖ ^ 2 + κ i * C i ^ 2 * (ψ x * ψ x))
      have a : ‖(ψ x * t) • nabla χ (t • x) i + χ (t • x) • nabla ψ x i‖ ≤ ‖ψ x‖ * 1 * C i + 1 * ‖nabla ψ x i‖ := by
        refine (norm_add_le _ _).trans ?_
        --> ⊢ ‖(ψ x * t) • nabla χ (t • x) i‖ + ‖χ (t • x) • nabla ψ x i‖ ≤ ‖ψ x‖ * 1 * C i + 1 * ‖nabla ψ x i‖
        rw [norm_smul, norm_smul, norm_mul]; gcongr
        --> ⊢ ‖nabla χ (t • x) i‖ ≤ C i
        exacts [hC i _, le _]
      rw [Real.norm_of_nonneg (mul_nonneg (hκ i) (sq_nonneg _)), ← abs_mul_abs_self (ψ x), ← Real.norm_eq_abs]
      --> ⊢ … ≤ 2 * (κ i * ‖nabla ψ x i‖ ^ 2 + κ i * C i ^ 2 * (‖ψ x‖ * ‖ψ x‖))
      have := mul_le_mul_of_nonneg_left (pow_le_pow_left₀ (norm_nonneg _) a 2) (hκ i)
      --> this : κ i * ‖(ψ x * t) • nabla χ (t • x) i + χ (t • x) • nabla ψ x i‖ ^ 2 ≤ κ i * (‖ψ x‖ * 1 * C i + 1 * ‖nabla ψ x i‖) ^ 2
      have := mul_nonneg (hκ i) (sq_nonneg (‖ψ x‖ * C i - ‖nabla ψ x i‖))
      --> this : 0 ≤ κ i * (‖ψ x‖ * C i - ‖nabla ψ x i‖) ^ 2
      linarith
    --> ⊢ ‖χ (t • x) ^ 2 * dens 0 1 E ψ ψ x‖ ≤ ‖dens 0 1 E ψ ψ x‖
    · rw [norm_mul, norm_pow]; /-> ⊢ ‖χ (t • x)‖ ^ 2 * ‖dens 0 1 E ψ ψ x‖ ≤ ‖dens 0 1 E ψ ψ x‖ -/ exact mul_le_of_le_one_left (norm_nonneg _) (pow_le_one₀ (norm_nonneg _) (le _))
  have ib := ((hi κ 0 (-∑ i, κ i * C i ^ 2)).const_mul 2).add (hi 0 1 E).norm
  --> ib : Integrable ((fun x => 2 * dens κ 0 (-∑ i, κ i * C i ^ 2) ψ ψ x) + fun a => ‖dens 0 1 E ψ ψ a‖) volume
  have near : ∀ᶠ t : ℝ in nhds 0, ‖t‖ ≤ 1 := (continuous_norm.tendsto' 0 0 norm_zero).eventually_le_const one_pos
  have lim : ContinuousAt (fun t => ∫ x, D t x) 0 := continuousAt_of_dominated (.of_forall meas)
    (near.mono fun t ht => .of_forall (bound t ht)) ib (.of_forall fun x => Continuous.continuousAt (by fun_prop))
  have zero : D 0 = dens κ 1 E ψ ψ := by ext x; /-> x : Conf  ⊢ D 0 x = dens κ 1 E ψ ψ x -/ simp [D, dens, one]
  rw [← zero]
  --> ⊢ 0 ≤ ∫ (x : Conf), D 0 x
  refine ge_of_tendsto (lim.tendsto.mono_left (nhdsWithin_le_nhds (s := {0}ᶜ))) ?_
  --> ⊢ ∀ᶠ (c : ℝ) in nhdsWithin 0 {0}ᶜ, 0 ≤ ∫ (x : Conf), D c x
  filter_upwards [near.filter_mono nhdsWithin_le_nhds, self_mem_nhdsWithin] with t ht (t0 : t ≠ 0)
  --> t : ℝ;  ht : ‖t‖ ≤ 1;  t0 : t ≠ 0  ⊢ 0 ≤ ∫ (x : Conf), D t x
  have s1 : ContDiff ℝ (⊤ : ℕ∞) fun x => χ (t • x) := sm.comp (contDiff_const_smul t)
  have s2 : HasCompactSupport fun x => χ (t • x) * ψ x := (cs.comp_smul t0).mul_right
  have n1 (x i) : nabla (fun x => χ (t • x)) x i = t • nabla χ (t • x) i := by ext k; /-> k : Fin 3  ⊢ (nabla (fun x => χ (t • x)) x i).ofLp k = (t • nabla χ (t • x) i).ofLp k -/ simp [nabla, fderiv_comp_smul]
  have n2 (x i) : nabla (fun x => χ (t • x) * ψ x) x i = (ψ x * t) • nabla χ (t • x) i + χ (t • x) • nabla ψ x i :=
    nabla_eq (s1.mul hψ) fun v => ((nabla_line s1 x i v).mul (nabla_line hψ x i v)).congr_deriv
      (by simp [n1, inner_add_left, real_inner_smul_left]; /-> x : Conf;  i : I;  v : Space  ⊢ t * ⟪nabla χ (t • x) i, v⟫ * ψ x = ψ x * t * ⟪nabla χ (t • x) i, v⟫ -/ ring)
  have i2 : Integrable fun x => E * (χ (t • x) * ψ x) ^ 2 := by
    simp only [sq]
    --> ⊢ Integrable (fun x => E * (χ (t • x) * ψ x * (χ (t • x) * ψ x))) volume
    exact (((s1.mul hψ).continuous.mul (s1.mul hψ).continuous).integrable_of_hasCompactSupport s2.mul_right).const_mul _
  have e := integral_add (ib.mono' (meas t) (.of_forall (bound t ht))) i2
  --> e : ∫ (a : Conf), D t a + E * (χ (t • a) * ψ a) ^ 2 ∂volume = ∫ (a : Conf), D t a ∂volume + ∫ (a : Conf), E * (χ (t • a) * ψ a) ^ 2 ∂volume
  rw [integral_const_mul] at e
  --> e : … = ∫ (a : Conf), D t a ∂volume + E * ∫ (a : Conf), (χ (t • a) * ψ a) ^ 2 ∂volume
  refine nonneg_of_le_add_left ((h _ (s1.mul hψ) s2).trans_eq (Eq.trans ?_ e))
  --> ⊢ ∫ (x : I → Space), kinetic m (fun x => χ (t • x) * ψ x) x + potential (fun i => (-1) ^ ↑i) x * (χ (t • x) * ψ x) ^ 2 = ∫ (a : Conf), D t a + E * (χ (t • a) * ψ a) ^ 2 ∂volume
  congr 1; ext x
  --> x : I → Space  ⊢ … = D t x + E * (χ (t • x) * ψ x) ^ 2
  simp only [kinetic_eq, n2, D, dens, κ, Pi.zero_apply, zero_mul, sum_const_zero, one_div_mul_eq_div]; /-> ⊢ ∑ x_1, ‖(ψ x * t) • nabla χ (t • x) x_1 + χ (t • x) • nabla ψ x x_1‖ ^ 2 / (2 * m x_1) + … = ∑ x_1, ‖(ψ x * t) • nabla χ (t • x) x_1 + χ (t • x) • nabla ψ x x_1‖ ^ 2 / (2 * m x_1) + χ (t • x) ^ 2 * (0 + (1 * potential (fun i => (-1) ^ ↑i) x - E) * (ψ x * ψ x)) + E * (χ (t • x) * ψ x) ^ 2 -/ ring

end Gauss

/-! ## The upper bound -/

section Upper
open Numerics
open scoped Matrix

def toM (c : ℕ → ℕ → ℝ) : Mat := .of fun i j => c i j

/-- After `n` steps of elimination, `t` turns `C` into `c`, whose first `n` rows are diagonal. -/
structure Stage (C : Mat) (n : ℕ) (c t : ℕ → ℕ → ℝ) : Prop where
  jac : jac (toM t) = 1
  eq : (toM t)ᵀ * C * toM t = toM c
  pos : (toM c).PosDef
  zero : ∀ i j : I, i.val < n → i ≠ j → c i j = 0

lemma symm_of_posDef {A : Mat} (h : A.PosDef) (i j) : A i j = A j i := (h.1.apply i j).symm

lemma Stage.step {C n c t c' t'} (h : Stage C n c t) (hn : n < 6) (r : ℕ → ℝ)
    (hr : ∀ j, r j = if n < j then c n j / c n n else ((if j = n then 2 else 0 : ℕ) : ℝ))
    (hc : ∀ i j, c' i j = if n < i ∧ n < j then c i j - r i * c n j else if i = j then c i j else 0)
    (ht : ∀ i j, t' i j = if j < n then t i j else t i j - t i n * r j) : Stage C (n + 1) c' t' := by
  obtain ⟨k, rfl⟩ : ∃ k : I, k.val = n := ⟨⟨n, hn⟩, rfl⟩
  --> ⊢ Stage C (↑k + 1) c' t'
  obtain ⟨E, right, left⟩ : ∃ E : Mat, (∀ (A : Mat) i j, (A * E) i j = A i j - A i k * r j) ∧
      ∀ (A : Mat) i j, (Eᵀ * A) i j = A i j - r i * A k j := by
    refine ⟨1 - .of fun i j => if i = k then r j else 0, fun A i j => ?_, fun A i j => ?_⟩
    --> A : Mat;  i j : I
    --> ⊢ (A * (1 - Matrix.of fun i j => if i = k then r ↑j else 0)) i j = A i j - A i k * r ↑j
    · rw [mul_sub, mul_one]; /-> ⊢ (A - A * Matrix.of fun i j => if i = k then r ↑j else 0) i j = A i j - A i k * r ↑j -/ simp [Matrix.mul_apply]
    --> A : Mat;  i j : I
    --> ⊢ ((1 - Matrix.of fun i j => if i = k then r ↑j else 0)ᵀ * A) i j = A i j - r ↑i * A k j
    · rw [Matrix.transpose_sub, Matrix.transpose_one, sub_mul, one_mul]; /-> ⊢ (A - (Matrix.of fun i j => if i = k then r ↑j else 0)ᵀ * A) i j = A i j - r ↑i * A k j -/ simp [Matrix.mul_apply]
  have rk : r k = 2 := by simp [hr]
  have r0 {j : I} (hj : j < k) : r j = 0 := by rw [hr, if_neg (by omega), if_neg (by omega), Nat.cast_zero]
  have inv : E * E = 1 := by
    suffices 1 * E * E = 1 by simpa using this
    ext i j; simp only [right, rk]; /-> i j : I  ⊢ 1 i j - 1 i k * r ↑j - (1 i k - 1 i k * 2) * r ↑j = 1 i j -/ ring
  have e1 : toM t' = toM t * E := by
    ext i j; rw [right]; simp only [toM, Matrix.of_apply, ht]
    --> i j : I  ⊢ (if ↑j < ↑k then t ↑i ↑j else t ↑i ↑j - t ↑i ↑k * r ↑j) = t ↑i ↑j - t ↑i ↑k * r ↑j
    split_ifs with a
    --> a : ↑j < ↑k  ⊢ t ↑i ↑j = t ↑i ↑j - t ↑i ↑k * r ↑j
    · simp [r0 a]
    --> a : ¬↑j < ↑k  ⊢ t ↑i ↑j - t ↑i ↑k * r ↑j = t ↑i ↑j - t ↑i ↑k * r ↑j
    · rfl
  have p : 0 < c k k := h.pos.diag_pos (i := k)
  have sy (i j : I) : c i j = c j i := symm_of_posDef h.pos i j
  have row {j : I} (hj : j ≠ k) : c k j = c k k * r j := by
    rcases lt_or_gt_of_ne hj with a | a
    --> a : j < k
    · rw [sy, h.zero j k a hj, r0 a, mul_zero]
    --> a : k < j
    · rw [hr, if_pos (by omega)]; /-> ⊢ c ↑k ↑j = c ↑k ↑k * (c ↑k ↑j / c ↑k ↑k) -/ field_simp
  have e2 : toM c' = Eᵀ * toM c * E := by
    ext i j; rw [right, left, left]; simp only [toM, Matrix.of_apply, hc, sy i k]
    --> i j : I
    --> ⊢ (if ↑k < ↑i ∧ ↑k < ↑j then c ↑i ↑j - r ↑i * c ↑k ↑j else if ↑i = ↑j then c ↑i ↑j else 0) = c ↑i ↑j - r ↑i * c ↑k ↑j - (c ↑k ↑i - r ↑i * c ↑k ↑k) * r ↑j
    by_cases a : i = k <;> by_cases b : j = k
    --> a : i = k;  b : j = k
    · simp [a, b, rk]; /-> ⊢ c ↑k ↑k = c ↑k ↑k - 2 * c ↑k ↑k - (c ↑k ↑k - 2 * c ↑k ↑k) * 2 -/ ring
    --> a : i = k;  b : ¬j = k
    · simp [a, rk, row b, Fin.val_inj, Ne.symm b]; /-> ⊢ 0 = c ↑k ↑k * r ↑j - 2 * (c ↑k ↑k * r ↑j) - (c ↑k ↑k - 2 * c ↑k ↑k) * r ↑j -/ ring
    --> a : ¬i = k;  b : j = k
    · simp [b, rk, row a, sy i k, Fin.val_inj, a]; /-> ⊢ 0 = c ↑k ↑k * r ↑i - r ↑i * c ↑k ↑k - (c ↑k ↑k * r ↑i - r ↑i * c ↑k ↑k) * 2 -/ ring
    --> a : ¬i = k;  b : ¬j = k
    rw [row a, row b]
    --> ⊢ (if ↑k < ↑i ∧ ↑k < ↑j then c ↑i ↑j - r ↑i * (c ↑k ↑k * r ↑j) else if ↑i = ↑j then c ↑i ↑j else 0) = c ↑i ↑j - r ↑i * (c ↑k ↑k * r ↑j) - (c ↑k ↑k * r ↑i - r ↑i * c ↑k ↑k) * r ↑j
    split_ifs with u v
    --> u : ↑k < ↑i ∧ ↑k < ↑j  ⊢ c ↑i ↑j - r ↑i * (c ↑k ↑k * r ↑j) = …
    · ring
    --> u : ¬(↑k < ↑i ∧ ↑k < ↑j);  v : ↑i = ↑j
    --> ⊢ c ↑i ↑j = c ↑i ↑j - r ↑i * (c ↑k ↑k * r ↑j) - (c ↑k ↑k * r ↑i - r ↑i * c ↑k ↑k) * r ↑j
    · rw [r0 (show i < k by omega)]; /-> ⊢ c ↑i ↑j = c ↑i ↑j - 0 * (c ↑k ↑k * r ↑j) - (c ↑k ↑k * 0 - 0 * c ↑k ↑k) * r ↑j -/ ring
    --> u : ¬(↑k < ↑i ∧ ↑k < ↑j);  v : ¬↑i = ↑j
    --> ⊢ 0 = c ↑i ↑j - r ↑i * (c ↑k ↑k * r ↑j) - (c ↑k ↑k * r ↑i - r ↑i * c ↑k ↑k) * r ↑j
    rcases (by omega : i < k ∨ j < k) with w | w
    --> w : i < k
    · rw [r0 w, h.zero i j w (by omega)]; /-> ⊢ 0 = 0 - 0 * (c ↑k ↑k * r ↑j) - (c ↑k ↑k * 0 - 0 * c ↑k ↑k) * r ↑j -/ ring
    --> w : j < k
    · rw [r0 w, sy i j, h.zero j i w (by omega)]; /-> ⊢ 0 = 0 - r ↑i * (c ↑k ↑k * 0) - (c ↑k ↑k * r ↑i - r ↑i * c ↑k ↑k) * 0 -/ ring
  refine ⟨by rw [e1, jac_mul, h.jac, jac_involution inv, one_mul],
    by rw [e1, e2, ← h.eq]; simp only [Matrix.transpose_mul, mul_assoc], ?_, fun i j a b => ?_⟩
  --> ⊢ Matrix.PosDef (toM c')
  · rw [e2]
    --> ⊢ (Eᵀ * toM c * E).PosDef
    exact h.pos.conjTranspose_mul_mul_same (B := E) fun u v e => by simpa [inv] using congrArg E.mulVec e
  --> i j : I;  a : ↑i < ↑k + 1;  b : i ≠ j  ⊢ c' ↑i ↑j = 0
  · rw [hc, if_neg (by omega), if_neg (by omega)]

lemma Stage.whitens {C c t} (h : Stage C 5 c t) :
    Whitens C (toM fun i j => t i j * (1 / √(c j j))) ∧
      Drop.jac (toM fun i j => t i j * (1 / √(c j j))) = (∏ j ∈ range 6, 1 / √(c j j)) ^ 3 := by
  have p (k : I) : 0 < c k k := h.pos.diag_pos (i := k)
  have e : (toM fun i j => t i j * (1 / √(c j j))) = toM t * .diagonal fun j : I => 1 / √(c j j) := by
    ext i j; rw [Matrix.mul_diagonal]; /-> i j : I  ⊢ toM (fun i j => t i j * (1 / √(c j j))) i j = toM t i j * (1 / √(c ↑j ↑j)) -/ rfl
  have q : 0 < (∏ j : I, 1 / √(c j j)) ^ 3 := pow_pos (prod_pos fun j _ => by have := p j; positivity) _
  rw [Whitens, e, jac_mul, h.jac, jac_diagonal, one_mul, abs_of_pos q, prod_range]
  --> ⊢ (0 < (∏ j, 1 / √(c ↑j ↑j)) ^ 3 ∧ (toM t * Matrix.diagonal fun j => 1 / √(c ↑j ↑j))ᵀ * C * (toM t * Matrix.diagonal fun j => 1 / √(c ↑j ↑j)) = 1) ∧ (∏ j, 1 / √(c ↑j ↑j)) ^ 3 = (∏ i, 1 / √(c ↑i ↑i)) ^ 3
  refine ⟨⟨q, ?_⟩, rfl⟩
  --> ⊢ (toM t * Matrix.diagonal fun j => 1 / √(c ↑j ↑j))ᵀ * C * (toM t * Matrix.diagonal fun j => 1 / √(c ↑j ↑j)) = 1
  rw [Matrix.transpose_mul, ← mul_assoc, mul_assoc _ _ C, mul_assoc _ _ (toM t), h.eq, Matrix.diagonal_transpose]
  --> ⊢ ((Matrix.diagonal fun j => 1 / √(c ↑j ↑j)) * toM c * Matrix.diagonal fun j => 1 / √(c ↑j ↑j)) = 1
  ext i j
  --> i j : I
  --> ⊢ ((Matrix.diagonal fun j => 1 / √(c ↑j ↑j)) * toM c * Matrix.diagonal fun j => 1 / √(c ↑j ↑j)) i j = 1 i j
  rw [Matrix.mul_diagonal, Matrix.diagonal_mul, Matrix.one_apply]
  --> ⊢ 1 / √(c ↑i ↑i) * toM c i j * (1 / √(c ↑j ↑j)) = if i = j then 1 else 0
  split_ifs with a
  --> a : i = j  ⊢ 1 / √(c ↑i ↑i) * toM c i j * (1 / √(c ↑j ↑j)) = 1
  · have := p j
    --> this : 0 < c ↑j ↑j
    simp only [a, toM, Matrix.of_apply]; field_simp; /-> ⊢ c ↑j ↑j = √(c ↑j ↑j) ^ 2 -/ exact (Real.sq_sqrt this.le).symm
  --> a : ¬i = j  ⊢ 1 / √(c ↑i ↑i) * toM c i j * (1 / √(c ↑j ↑j)) = 0
  · have : toM c i j = 0 := by
      rcases (by omega : i.val < 5 ∨ j.val < 5) with w | w
      --> w : ↑i < 5
      exacts [h.zero i j w a, (symm_of_posDef h.pos i j).trans (h.zero j i w (Ne.symm a))]
    simp [this]

def expo (k g : ℕ) : Mat := toM fun i j => exponent k (perm g i) (perm g j)

lemma exponent_pos (F : Facts) {k} (hk : k < nGauss) : (toM (exponent k)).PosDef := by
  obtain ⟨h, s⟩ := F.2.2.2.2.2.2.2.2.2.2.2.2.2.2.1 k hk
  --> h : psd 6 fun i j => exponent k i j - if i = j then 1e-12 else 0
  --> s : ∀ i < 6, ∀ j < 6, exponent k i j = exponent k j i
  refine .of_dotProduct_mulVec_pos (by ext i j; exact s j j.2 i i.2) fun x hx => ?_
  --> x : I → ℝ;  hx : x ≠ 0  ⊢ 0 < star x ⬝ᵥ toM (exponent k) *ᵥ x
  have a := psd_pull h univ Fin.val x fun i _ => i.2
  --> a : 0 ≤ ∑ a, ∑ b, x a * (exponent k ↑a ↑b - if ↑a = ↑b then 1e-12 else 0) * x b
  have b : 0 < ∑ i, x i * x i := (sum_nonneg fun _ _ => mul_self_nonneg _).lt_of_ne' (mt dotProduct_self_eq_zero.1 hx)
  simp only [mul_sub, sub_mul, sum_sub_distrib, Fin.val_inj, mul_ite, ite_mul, mul_zero, zero_mul, sum_ite_eq,
    mem_univ, if_true, mul_right_comm _ (0.000000000001 : ℝ), ← sum_mul] at a
  --> a : 0 ≤ ∑ x_1, ∑ x_2, x x_1 * exponent k ↑x_1 ↑x_2 * x x_2 - (∑ i, x i * x i) * 1e-12
  simp only [dotProduct, Matrix.mulVec, mul_sum, toM, Matrix.of_apply, star_trivial, ← mul_assoc]
  --> ⊢ 0 < ∑ i, ∑ x_1, x i * exponent k ↑i ↑x_1 * x x_1
  linarith

lemma expo_eq {g} {σ : Equiv.Perm I} (hσ : ∀ i : I, perm g i = σ i) (k) : expo k g = (toM (exponent k)).submatrix σ σ := by
  ext i j; /-> i j : I  ⊢ expo k g i j = Matrix.submatrix (toM (exponent k)) (⇑σ) (⇑σ) i j -/ simp [expo, toM, hσ]

lemma expo_pos (F : Facts) {k g} (hk : k < nGauss) (hg : g < nPerm) : (expo k g).PosDef := by
  obtain ⟨σ, -, hσ⟩ := exists_perm F hg
  --> σ : Equiv.Perm I;  hσ : ∀ (i : I), perm g ↑i = ↑(σ i)
  exact expo_eq hσ k ▸ (exponent_pos F hk).submatrix σ.injective

lemma element_eq (F : Facts) : ∃ c : ℝ, 0 < c ∧ ∀ k < nGauss, ∀ l < nGauss, ∀ g < nPerm,
    (∀ κ a b, Integrable (dens κ a b (gs (toM (exponent k))) (gs (expo l g)))) ∧
      ∫ x, dens (fun i => 1 / (2 * mass i)) 1 ceiling (gs (toM (exponent k))) (gs (expo l g)) x = c * element k l g := by
  obtain ⟨c, hc, H⟩ := gauss_dens
  --> c : ℝ;  hc : 0 < c
  --> H : ∀ (A B T : Mat), (∀ (i j : I), A i j = A j i) → (∀ (i j : I), B i j = B j i) → Whitens (A + B) T → ∀ (κ : I → ℝ) (a b : ℝ), HasInt (dens κ a b (gs A) (gs B)) (c * (jac T * (∑ i, 6 * κ i * A i ᵥ* T ⬝ᵥ B i ᵥ* T + a * ∑ i, ∑ k < i, (-1) ^ (↑i + ↑k) * (2 / √Real.pi / √(∑ j, (T i j - T k j) ^ 2)) - b)))
  refine ⟨c, hc, fun k hk l hl g hg => ?_⟩
  --> k : ℕ;  hk : k < nGauss;  l : ℕ;  hl : l < nGauss;  g : ℕ;  hg : g < nPerm
  have A := exponent_pos F hk
  --> A : Matrix.PosDef (toM (exponent k))
  have B := expo_pos F hl hg
  --> B : Matrix.PosDef (expo l g)
  unfold element
  extract_lets c0 t0 r1 c1 t1 r2 c2 t2 r3 c3 t3 r4 c4 t4 r5 c5 t5 width t
  --> c0 t0 : ℕ → ℕ → ℝ;  r1 : ℕ → ℝ;  c1 t1 : ℕ → ℕ → ℝ;  r2 : ℕ → ℝ;  c2 t2 : ℕ → ℕ → ℝ;  r3 : ℕ → ℝ
  --> c3 t3 : ℕ → ℕ → ℝ;  r4 : ℕ → ℝ;  c4 t4 : ℕ → ℕ → ℝ;  r5 : ℕ → ℝ;  c5 t5 : ℕ → ℕ → ℝ;  width : ℕ → ℝ
  --> t : ℕ → ℕ → ℝ
  --> ⊢ … ∧ … = c * ((∏ j ∈ range 6, width j) ^ 3 * (∑ i ∈ range 6, 3 / mass i * ∑ j ∈ range 6, (∑ a ∈ range 6, exponent k i a * t a j) * ∑ a ∈ range 6, exponent l (perm g i) (perm g a) * t a j + ∑ i ∈ range 6, ∑ a ∈ range i, sgn (i + a) * (coulomb / √(∑ j ∈ range 6, (t i j - t a j) ^ 2)) - ceiling))
  have h0 : Stage (toM (exponent k) + expo l g) 0 c0 t0 := by
    have : toM t0 = 1 := by ext i j; /-> i j : I  ⊢ toM t0 i j = 1 i j -/ simp [toM, t0, Matrix.one_apply, Fin.val_inj]
    exact ⟨this ▸ jac_one, by rw [this, Matrix.transpose_one, one_mul, mul_one]; rfl, A.add B, by simp⟩
  have h1 : Stage _ 1 c1 t1 := h0.step (by norm_num) r1 (fun _ => rfl) (fun _ _ => rfl) (fun _ _ => rfl)
  --> h1 : Stage (toM (exponent k) + expo l g) 1 c1 t1
  have h2 : Stage _ 2 c2 t2 := h1.step (by norm_num) r2 (fun _ => rfl) (fun _ _ => rfl) (fun _ _ => rfl)
  --> h2 : Stage (toM (exponent k) + expo l g) 2 c2 t2
  have h3 : Stage _ 3 c3 t3 := h2.step (by norm_num) r3 (fun _ => rfl) (fun _ _ => rfl) (fun _ _ => rfl)
  --> h3 : Stage (toM (exponent k) + expo l g) 3 c3 t3
  have h4 : Stage _ 4 c4 t4 := h3.step (by norm_num) r4 (fun _ => rfl) (fun _ _ => rfl) (fun _ _ => rfl)
  --> h4 : Stage (toM (exponent k) + expo l g) 4 c4 t4
  have h5 : Stage _ 5 c5 t5 := h4.step (by norm_num) r5 (fun _ => rfl) (fun _ _ => rfl) (fun _ _ => rfl)
  --> h5 : Stage (toM (exponent k) + expo l g) 5 c5 t5
  obtain ⟨W, J⟩ : Whitens _ (toM t) ∧ jac (toM t) = (∏ j ∈ range 6, width j) ^ 3 := h5.whitens
  --> W : Whitens (toM (exponent k) + expo l g) (toM t);  J : jac (toM t) = (∏ j ∈ range 6, width j) ^ 3
  clear_value t width
  have H := H _ _ _ (symm_of_posDef A) (symm_of_posDef B) W
  --> H : ∀ (κ : I → ℝ) (a b : ℝ), HasInt (dens κ a b (gs (toM (exponent k))) (gs (expo l g))) (c * (jac (toM t) * (∑ i, 6 * κ i * toM (exponent k) i ᵥ* toM t ⬝ᵥ expo l g i ᵥ* toM t + a * ∑ i, ∑ k < i, (-1) ^ (↑i + ↑k) * (2 / √Real.pi / √(∑ j, (toM t i j - toM t k j) ^ 2)) - b)))
  refine ⟨fun κ a b => (H κ a b).1, (H _ _ _).2.trans ?_⟩
  --> ⊢ c * (jac (toM t) * (∑ i, 6 * (1 / (2 * mass ↑i)) * toM (exponent k) i ᵥ* toM t ⬝ᵥ expo l g i ᵥ* toM t + 1 * ∑ i, ∑ k < i, (-1) ^ (↑i + ↑k) * (2 / √Real.pi / √(∑ j, (toM t i j - toM t k j) ^ 2)) - ceiling)) = …
  rw [J, one_mul]
  --> ⊢ c * ((∏ j ∈ range 6, width j) ^ 3 * (… + … - ceiling)) = …
  congr 4
  --> ⊢ ∑ i, 6 * (1 / (2 * mass ↑i)) * toM (exponent k) i ᵥ* toM t ⬝ᵥ expo l g i ᵥ* toM t = ∑ i ∈ range 6, 3 / mass i * ∑ j ∈ range 6, (∑ a ∈ range 6, exponent k i a * t a j) * ∑ a ∈ range 6, exponent l (perm g i) (perm g a) * t a j
  · simp only [sum_range]
    --> ⊢ … = ∑ i, 3 / mass ↑i * ∑ i_1, (∑ i_2, exponent k ↑i ↑i_2 * t ↑i_2 ↑i_1) * ∑ i_2, exponent l (perm g ↑i) (perm g ↑i_2) * t ↑i_2 ↑i_1
    exact sum_congr rfl fun i _ => congrArg₂ _ (by ring) rfl
  --> ⊢ ∑ i, ∑ k < i, (-1) ^ (↑i + ↑k) * (2 / √Real.pi / √(∑ j, (toM t i j - toM t k j) ^ 2)) = ∑ i ∈ range 6, ∑ a ∈ range i, sgn (i + a) * (coulomb / √(∑ j ∈ range 6, (t i j - t a j) ^ 2))
  · rw [sum_range]
    --> ⊢ … = ∑ i, ∑ a ∈ range ↑i, sgn (↑i + a) * (coulomb / √(∑ j ∈ range 6, (t (↑i) j - t a j) ^ 2))
    refine sum_congr rfl fun i _ => ?_
    --> i : I;  x✝ : i ∈ univ
    --> ⊢ ∑ k < i, (-1) ^ (↑i + ↑k) * (2 / √Real.pi / √(∑ j, (toM t i j - toM t k j) ^ 2)) = ∑ a ∈ range ↑i, sgn (↑i + a) * (coulomb / √(∑ j ∈ range 6, (t (↑i) j - t a j) ^ 2))
    rw [← Nat.Iio_eq_range i.val, ← Fin.map_valEmbedding_Iio, sum_map]
    --> ⊢ … = ∑ x < i, sgn (↑i + Fin.valEmbedding x) * (coulomb / √(∑ j ∈ range 6, (t (↑i) j - t (Fin.valEmbedding x) j) ^ 2))
    simp only [sum_range, sgn_eq]; /-> ⊢ … = ∑ x < i, (-1) ^ (↑i + Fin.valEmbedding x) * (coulomb / √(∑ i_1, (t ↑i ↑i_1 - t (Fin.valEmbedding x) ↑i_1) ^ 2)) -/ rfl

lemma dens_relabel {σ} (hσ : σ ∈ G) {A B : Mat} (hA : A.PosDef) (hB : B.PosDef) {κ : I → ℝ} {a b v}
    (h : HasInt (dens (fun i => κ (σ.symm i)) a b (gs A) (gs B)) v) :
    HasInt (dens κ a b (gs (A.submatrix σ σ)) (gs (B.submatrix σ σ))) v := by
  let e : Conf ≃ᵐ Conf := MeasurableEquiv.arrowCongr' σ.symm (.refl Space)
  have mp : MeasurePreserving e volume volume := volume_preserving_arrowCongr' _ _ (.id _)
  have he (x i) : e x i = x (σ i) := rfl
  have l (A : Mat) (x i) : lin (A.submatrix σ σ i) (e x) = lin (A (σ i)) x := Fintype.sum_equiv σ _ _ fun _ => rfl
  have g (A : Mat) (x) : gs (A.submatrix σ σ) (e x) = gs A x := by
    unfold gs; congr 2; /-> ⊢ quad (Matrix.submatrix A ⇑σ ⇑σ) (e x) = quad A x -/ exact Fintype.sum_equiv σ _ _ fun _ => by rw [l, he]
  have p (x) : potential (fun i : I => (-1) ^ i.val) (e x) = potential (fun i : I => (-1) ^ i.val) x := by
    rw [potential_eq, potential_eq]; congr 1
    --> ⊢ ∑ i, ∑ j, potAt i j / rr (e x) (i, j) = ∑ i, ∑ j, potAt i j / rr x (i, j)
    exact Fintype.sum_equiv σ _ _ fun i => Fintype.sum_equiv σ _ _ fun j => by rw [potAt_symm hσ]; /-> i j : I  ⊢ potAt i j / rr (e x) (i, j) = potAt i j / rr x (σ i, σ j) -/ rfl
  have : HasInt (fun x => dens κ a b (gs (A.submatrix σ σ)) (gs (B.submatrix σ σ)) (e x)) v := by
    refine h.congr (fun x => Eq.symm ?_) rfl
    --> x : Conf  ⊢ … = dens (fun i => κ ((Equiv.symm σ) i)) a b (gs A) (gs B) x
    simp only [dens, nabla_gs (symm_of_posDef hA), nabla_gs (symm_of_posDef hB), nabla_gs (symm_of_posDef (hA.submatrix σ.injective)),
      nabla_gs (symm_of_posDef (hB.submatrix σ.injective)), l, g, p]
    --> ⊢ ∑ x_1, κ x_1 * ⟪(-2 * gs A x) • lin (A (σ x_1)) x, (-2 * gs B x) • lin (B (σ x_1)) x⟫ + (a * potential (fun i => (-1) ^ ↑i) x - b) * (gs A x * gs B x) = ∑ x_1, κ ((Equiv.symm σ) x_1) * ⟪(-2 * gs A x) • lin (A x_1) x, (-2 * gs B x) • lin (B x_1) x⟫ + (a * potential (fun i => (-1) ^ ↑i) x - b) * (gs A x * gs B x)
    congr 1
    --> ⊢ ∑ x_1, κ x_1 * ⟪(-2 * gs A x) • lin (A (σ x_1)) x, (-2 * gs B x) • lin (B (σ x_1)) x⟫ = ∑ x_1, κ ((Equiv.symm σ) x_1) * ⟪(-2 * gs A x) • lin (A x_1) x, (-2 * gs B x) • lin (B x_1) x⟫
    exact Fintype.sum_equiv σ _ _ fun i => by rw [σ.symm_apply_apply]
  exact ⟨(mp.integrable_comp_emb e.measurableEmbedding).1 this.1, (mp.integral_comp' _).symm.trans this.2⟩

theorem upper (F : Facts) : ¬Claim (-0.822314138) := by
  rw [Claim, mass_eq]
  --> ⊢ ¬EnergyAtLeast bosons (fun i => mass ↑i) (potential fun i => (-1) ^ ↑i) (-0.822314138)
  change ¬EnergyAtLeast 6 _ _ ceiling
  --> ⊢ ¬EnergyAtLeast 6 (fun i => mass ↑i) (potential fun i => (-1) ^ ↑i) ceiling
  intro h
  --> h : EnergyAtLeast 6 (fun i => mass ↑i) (potential fun i => (-1) ^ ↑i) ceiling  ⊢ False
  obtain ⟨⟨n0, group⟩, -, neg, -⟩ := F.2.2.2.2.2.2.2.2.2.2.2.2.2
  --> n0 : 0 < nPerm
  --> group : ∀ g < nPerm, ∀ h < nPerm, compose g h < nPerm ∧ undo g (compose g h) = h ∧ ∀ i < 6, perm (compose g h) i = perm h (perm g i)
  --> neg : ∑ k ∈ range nGauss, ∑ l ∈ range nGauss, summand k l < 0
  obtain ⟨c, hc, H⟩ := element_eq F
  --> c : ℝ;  hc : 0 < c
  --> H : ∀ k < nGauss, ∀ l < nGauss, ∀ g < nPerm, (∀ (κ : I → ℝ) (a b : ℝ), Integrable (dens κ a b (gs (toM (exponent k))) (gs (expo l g))) volume) ∧ ∫ (x : Conf), dens (fun i => 1 / (2 * mass ↑i)) 1 ceiling (gs (toM (exponent k))) (gs (expo l g)) x = c * element k l g
  let f (k) (x : Conf) : ℝ := ∑ g ∈ range nPerm, 1 * gs (expo k g) x
  have sf (k) : ContDiff ℝ (⊤ : ℕ∞) (f k) := ContDiff.sum fun g _ => contDiff_const.mul (gs_smooth _)
  have pair {k l} (hk : k < nGauss) (hl : l < nGauss) (κ a b) : Integrable (dens κ a b (f k) (f l)) ∧
      ∫ x, dens (fun i => 1 / (2 * mass i)) 1 ceiling (f k) (f l) x = nPerm * c * ∑ g ∈ range nPerm, element k l g := by
    have e (κ a b) : dens κ a b (f k) (f l) = fun x =>
        ∑ g ∈ range nPerm, ∑ j ∈ range nPerm, dens κ a b (gs (expo k g)) (gs (expo l (compose g j))) x := by
      ext x
      --> x : Conf  ⊢ dens κ a b (f k) (f l) x = …
      rw [dens_sum _ _ fun _ => gs_smooth _]
      --> ⊢ ∑ k_1 ∈ range nPerm, 1 * dens κ a b (gs (expo k k_1)) (f l) x = …
      refine sum_congr rfl fun g hg => ?_
      --> g : ℕ;  hg : g ∈ range nPerm  ⊢ 1 * dens κ a b (gs (expo k g)) (f l) x = …
      have K := group g (mem_range.1 hg)
      --> K : ∀ h < nPerm, compose g h < nPerm ∧ undo g (compose g h) = h ∧ ∀ i < 6, perm (compose g h) i = perm h (perm g i)
      rw [dens_symm, dens_sum _ _ fun _ => gs_smooth _, sum_of_injOn (π := compose g) (fun j hj => (K j hj).1)
        (fun u hu v hv e => by rw [← (K u hu).2.1, e, (K v hv).2.1]) fun j => dens κ a b _ (gs (expo l j)) x]
      --> ⊢ 1 * ∑ k_1 ∈ range nPerm, 1 * dens κ a b (gs (expo l k_1)) (gs (expo k g)) x = ∑ b_1 ∈ range nPerm, dens κ a b (gs (expo k g)) (gs (expo l b_1)) x
      simp only [one_mul, dens_symm κ a b (gs (expo k g))]
    have one {g j} (hg : g ∈ range nPerm) (hj : j ∈ range nPerm) :
        Integrable (dens κ a b (gs (expo k g)) (gs (expo l (compose g j)))) ∧
        HasInt (dens (fun i => 1 / (2 * mass i)) 1 ceiling (gs (expo k g)) (gs (expo l (compose g j)))) (c * element k l j) := by
      rw [mem_range] at hg hj
      --> hg : g < nPerm;  hj : j < nPerm
      obtain ⟨σ, hG, hσ⟩ := exists_perm F hg
      --> σ : Equiv.Perm I;  hG : σ ∈ G;  hσ : ∀ (i : I), perm g ↑i = ↑(σ i)
      have : expo l (compose g j) = (expo l j).submatrix σ σ := by
        ext u v; /-> u v : I  ⊢ expo l (compose g j) u v = Matrix.submatrix (expo l j) (⇑σ) (⇑σ) u v -/ simp [expo, toM, (group g hg j hj).2.2, hσ]
      rw [this, expo_eq hσ]
      --> ⊢ Integrable (dens κ a b (gs (Matrix.submatrix (toM (exponent k)) ⇑σ ⇑σ)) (gs (Matrix.submatrix (expo l j) ⇑σ ⇑σ))) volume ∧ HasInt (dens (fun i => 1 / (2 * mass ↑i)) 1 ceiling (gs (Matrix.submatrix (toM (exponent k)) ⇑σ ⇑σ)) (gs (Matrix.submatrix (expo l j) ⇑σ ⇑σ))) (c * element k l j)
      have K := H k hk l hl j hj
      --> K : (∀ (κ : I → ℝ) (a b : ℝ), Integrable (dens κ a b (gs (toM (exponent k))) (gs (expo l j))) volume) ∧ ∫ (x : Conf), dens (fun i => 1 / (2 * mass ↑i)) 1 ceiling (gs (toM (exponent k))) (gs (expo l j)) x = c * element k l j
      refine ⟨(dens_relabel hG (exponent_pos F hk) (expo_pos F hl hj) ⟨K.1 _ _ _, rfl⟩).1,
        dens_relabel hG (exponent_pos F hk) (expo_pos F hl hj) ⟨K.1 _ _ _, ?_⟩⟩
      --> ⊢ ∫ (x : Conf), dens (fun i => 1 / (2 * mass ↑((Equiv.symm σ) i))) 1 ceiling (gs (toM (exponent k))) (gs (expo l j)) x = c * element k l j
      simpa only [← mass_symm hG (σ.symm _), σ.apply_symm_apply] using K.2
    rw [e, e]
    --> ⊢ Integrable (fun x => ∑ g ∈ range nPerm, ∑ j ∈ range nPerm, dens κ a b (gs (expo k g)) (gs (expo l (compose g j))) x) volume ∧ ∫ (x : Conf), (fun x => ∑ g ∈ range nPerm, ∑ j ∈ range nPerm, dens (fun i => 1 / (2 * mass ↑i)) 1 ceiling (gs (expo k g)) (gs (expo l (compose g j))) x) x = …
    refine ⟨integrable_finsetSum _ fun g hg => integrable_finsetSum _ fun j hj => (one hg hj).1,
      (HasInt.sum _ fun g hg => HasInt.sum _ fun j hj => (one hg hj).2).2.trans ?_⟩
    --> ⊢ ∑ a ∈ range nPerm, ∑ a ∈ range nPerm, c * element k l a = ↑nPerm * c * ∑ g ∈ range nPerm, element k l g
    rw [sum_const, card_range, nsmul_eq_mul, ← mul_sum, mul_assoc]
  clear_value f
  have all (κ a b) : HasInt (dens κ a b (fun x => ∑ k ∈ range nGauss, amplitude k * f k x) fun x => ∑ k ∈ range nGauss, amplitude k * f k x)
      (∑ k ∈ range nGauss, amplitude k * ∑ l ∈ range nGauss, amplitude l * ∫ x, dens κ a b (f l) (f k) x) := by
    refine (HasInt.sum _ fun k hk => (HasInt.sum _ fun l hl =>
      HasInt.mul ⟨(pair (mem_range.1 hl) (mem_range.1 hk) κ a b).1, rfl⟩ (amplitude l)).mul (amplitude k)).congr (fun x => ?_) rfl
    --> x : Conf
    --> ⊢ ∑ a_1 ∈ range nGauss, amplitude a_1 * ∑ a_2 ∈ range nGauss, amplitude a_2 * dens κ a b (f a_2) (f a_1) x = dens κ a b … (fun x => …) x
    rw [dens_sum _ _ sf]
    --> ⊢ … = ∑ k ∈ range nGauss, amplitude k * dens κ a b (f k) … x
    exact sum_congr rfl fun k _ => by rw [dens_symm, dens_sum _ _ sf]
  have pos := extend_bound (fun i => mass_pos i) h (ContDiff.sum fun k _ => contDiff_const.mul (sf k)) fun κ a b => (all κ a b).1
  --> pos : 0 ≤ ∫ (x : Conf), dens (fun i => 1 / (2 * mass ↑i)) 1 ceiling (fun x => ∑ i ∈ range nGauss, amplitude i * f i x) (fun x => ∑ i ∈ range nGauss, amplitude i * f i x) x
  rw [(all _ _ _).2] at pos
  --> pos : 0 ≤ ∑ k ∈ range nGauss, amplitude k * ∑ l ∈ range nGauss, amplitude l * ∫ (x : Conf), dens (fun i => 1 / (2 * mass ↑i)) 1 ceiling (f l) (f k) x
  have twice (u : ℕ → ℕ → ℝ) : ∑ k ∈ range nGauss, ∑ l ∈ range nGauss, u k l =
      (∑ k ∈ range nGauss, ∑ l ∈ range nGauss, (u k l + u l k)) / 2 := by
    simp only [sum_add_distrib]; rw [sum_comm (f := fun k l => u l k)]; /-> ⊢ … = (∑ k ∈ range nGauss, ∑ l ∈ range nGauss, u k l + ∑ y ∈ range nGauss, ∑ x ∈ range nGauss, u y x) / 2 -/ ring
  refine (mul_neg_of_pos_of_neg (by positivity : 0 < nPerm * c) neg).not_ge (pos.trans_eq ?_)
  --> ⊢ ∑ k ∈ range nGauss, amplitude k * ∑ l ∈ range nGauss, amplitude l * ∫ (x : Conf), dens (fun i => 1 / (2 * mass ↑i)) 1 ceiling (f l) (f k) x = ↑nPerm * c * ∑ k ∈ range nGauss, ∑ l ∈ range nGauss, summand k l
  simp only [mul_sum]
  --> ⊢ ∑ x ∈ range nGauss, ∑ i ∈ range nGauss, amplitude x * (amplitude i * ∫ (x_1 : Conf), dens (fun i => 1 / (2 * mass ↑i)) 1 ceiling (f i) (f x) x_1) = ∑ x ∈ range nGauss, ∑ i ∈ range nGauss, ↑nPerm * c * summand x i
  refine (twice _).trans (Eq.trans ?_ (twice _).symm)
  --> ⊢ (∑ k ∈ range nGauss, ∑ l ∈ range nGauss, (amplitude k * (amplitude l * ∫ (x : Conf), dens (fun i => 1 / (2 * mass ↑i)) 1 ceiling (f l) (f k) x) + amplitude l * (amplitude k * ∫ (x : Conf), dens (fun i => 1 / (2 * mass ↑i)) 1 ceiling (f k) (f l) x))) / 2 = (∑ k ∈ range nGauss, ∑ l ∈ range nGauss, (↑nPerm * c * summand k l + ↑nPerm * c * summand l k)) / 2
  congr 1
  --> ⊢ ∑ k ∈ range nGauss, … = ∑ k ∈ range nGauss, …
  refine sum_congr rfl fun k hk => sum_congr rfl fun l hl => ?_
  --> k : ℕ;  hk : k ∈ range nGauss;  l : ℕ;  hl : l ∈ range nGauss
  --> ⊢ … + … = ↑nPerm * c * summand k l + ↑nPerm * c * summand l k
  have a := (pair (mem_range.1 hk) (mem_range.1 hl) 0 0 0).2
  --> a : ∫ (x : Conf), dens (fun i => 1 / (2 * mass ↑i)) 1 ceiling (f k) (f l) x = ↑nPerm * c * ∑ g ∈ range nPerm, element k l g
  have b := (pair (mem_range.1 hl) (mem_range.1 hk) 0 0 0).2
  --> b : ∫ (x : Conf), dens (fun i => 1 / (2 * mass ↑i)) 1 ceiling (f l) (f k) x = ↑nPerm * c * ∑ g ∈ range nPerm, element l k g
  rw [dens_symm _ _ _ (f l)] at b ⊢
  --> b : ∫ (x : Conf), dens (fun i => 1 / (2 * mass ↑i)) 1 ceiling (f k) (f l) x = …
  --> ⊢ amplitude k * (amplitude l * …) + amplitude l * (amplitude k * ∫ (x : Conf), dens (fun i => 1 / (2 * mass ↑i)) 1 ceiling (f k) (f l) x) = …
  simp only [summand]
  --> ⊢ … = (↑nPerm * c * if k < l then 0 else ↑(if k = l then 1 else 2) * (amplitude k * amplitude l * ∑ g ∈ range nPerm, element k l g)) + ↑nPerm * c * if l < k then 0 else ↑(if l = k then 1 else 2) * (amplitude l * amplitude k * ∑ g ∈ range nPerm, element l k g)
  rcases lt_trichotomy k l with w | rfl | w
  --> w : k < l
  · rw [b, if_pos w, if_neg w.not_gt, if_neg w.ne']; /-> ⊢ amplitude k * (amplitude l * (↑nPerm * c * ∑ g ∈ range nPerm, element l k g)) + amplitude l * (amplitude k * (↑nPerm * c * ∑ g ∈ range nPerm, element l k g)) = ↑nPerm * c * 0 + ↑nPerm * c * (↑2 * …) -/ ring
  --> hl : k ∈ range nGauss
  --> a b : ∫ (x : Conf), dens (fun i => 1 / (2 * mass ↑i)) 1 ceiling (f k) (f k) x = ↑nPerm * c * ∑ g ∈ range nPerm, element k k g
  --> ⊢ (long)
  · rw [a, if_neg (lt_irrefl _), if_pos rfl]; /-> ⊢ amplitude k * (amplitude k * (↑nPerm * c * ∑ g ∈ range nPerm, element k k g)) + amplitude k * (amplitude k * (↑nPerm * c * ∑ g ∈ range nPerm, element k k g)) = ↑nPerm * c * (↑1 * (amplitude k * amplitude k * ∑ g ∈ range nPerm, element k k g)) + ↑nPerm * c * (↑1 * (amplitude k * amplitude k * ∑ g ∈ range nPerm, element k k g)) -/ ring
  --> w : l < k
  · rw [a, if_pos w, if_neg w.not_gt, if_neg w.ne']; /-> ⊢ amplitude k * (amplitude l * (↑nPerm * c * ∑ g ∈ range nPerm, element k l g)) + amplitude l * (amplitude k * (↑nPerm * c * ∑ g ∈ range nPerm, element k l g)) = ↑nPerm * c * (↑2 * …) + ↑nPerm * c * 0 -/ ring

end Upper

end Drop

end

theorem main : Facts → Claim (-0.822886651) ∧ ¬Claim (-0.822314138) :=
  fun h => ⟨Drop.lower h, Drop.upper h⟩
```
